# Two isomers of CHN: bounds proved in Lean

## Problem

I want rigorous lower and upper bounds on the ground-state energy of CHN at a geometry A minus that at a geometry B, in hartree. A is hydrogen isocyanide (HNC). B is hydrogen cyanide (HCN). The Hamiltonian is the nonrelativistic Coulomb one, with fixed point nuclei, and each energy includes their repulsion. The Lean file below gives their positions in bohr. Each energy is the infimum over states of every spin.

## Result

The exact value is between -10.9149 and 10.231.

## The claim in Lean 4

```lean
import Mathlib

open MeasureTheory

abbrev Space := EuclideanSpace ℝ (Fin 3)

/-- `N` quantum particles: their masses, their potential energy, and a condition on their wave function. -/
structure Particles (N : ℕ) where
  mass : Fin N → ℝ
  potential : (Fin N → Space) → ℝ
  Allowed : ((Fin N → Space) → ℝ) → Prop

def Particles.IsState {N : ℕ} (S : Particles N) (ψ : (Fin N → Space) → ℝ) : Prop :=
  ContDiff ℝ (⊤ : ℕ∞) ψ ∧ HasCompactSupport ψ ∧ S.Allowed ψ ∧ ∫ x, ψ x ^ 2 = 1

noncomputable def kinetic {N : ℕ} (mass : Fin N → ℝ) (ψ : (Fin N → Space) → ℝ)
    (x : Fin N → Space) : ℝ :=
  ∑ i, ∑ k, fderiv ℝ ψ x (Pi.single i (EuclideanSpace.single k 1)) ^ 2 / (2 * mass i)

noncomputable def Particles.energy {N : ℕ} (S : Particles N) (ψ : (Fin N → Space) → ℝ) : ℝ :=
  ∫ x, (kinetic S.mass ψ x + S.potential x * ψ x ^ 2)

noncomputable def Particles.groundEnergy {N : ℕ} (S : Particles N) : ℝ :=
  sInf (S.energy '' {ψ | S.IsState ψ})

/-- The Pauli principle for electrons, of which the first `up` have spin up and the rest spin down. -/
def Pauli {N : ℕ} (up : ℕ) (ψ : (Fin N → Space) → ℝ) : Prop :=
  ∀ i j : Fin N, i ≠ j → (i.val < up ↔ j.val < up) → ∀ x, ψ (x ∘ Equiv.swap i j) = -ψ x

/-- The Coulomb energy of electrons at `x`, among nuclei given as (charge, position). -/
noncomputable def coulomb {N : ℕ} (nuclei : List (ℝ × Space)) (x : Fin N → Space) : ℝ :=
  ∑ i, ((∑ j ∈ Finset.Iio i, 1 / ‖x i - x j‖) - (nuclei.map fun n => n.1 / ‖x i - n.2‖).sum)

/-- The Coulomb repulsion of the nuclei, with each pair counted once. -/
noncomputable def nuclearRepulsion : List (ℝ × Space) → ℝ
  | [] => 0
  | n :: rest => (rest.map fun m => n.1 * m.1 / ‖n.2 - m.2‖).sum + nuclearRepulsion rest

/-- `N` electrons, `up` of them with spin up, among fixed nuclei. -/
noncomputable def molecule (N up : ℕ) (nuclei : List (ℝ × Space)) : Particles N where
  mass _ := 1
  potential x := coulomb nuclei x + nuclearRepulsion nuclei
  Allowed := Pauli up

/-- The same particles, with a further condition on their wave function. -/
def Particles.restrict {N : ℕ} (S : Particles N) (P : ((Fin N → Space) → ℝ) → Prop) : Particles N :=
  { S with Allowed := fun ψ => S.Allowed ψ ∧ P ψ }

/-- The same particles, with `V` added to their potential energy. -/
def Particles.perturb {N : ℕ} (S : Particles N) (V : (Fin N → Space) → ℝ) : Particles N :=
  { S with potential := fun x => S.potential x + V x }

/-- The energy levels, by the min-max principle. They are counted from 0, with multiplicity. -/
noncomputable def Particles.level {N : ℕ} (S : Particles N) (k : ℕ) : ℝ :=
  sInf {E | ∃ ψ : Fin (k + 1) → (Fin N → Space) → ℝ, ∀ c : Fin (k + 1) → ℝ, ∑ a, c a ^ 2 = 1 →
    S.IsState (∑ a, c a • ψ a) ∧ S.energy (∑ a, c a • ψ a) ≤ E}

noncomputable def mean {N : ℕ} (f ψ : (Fin N → Space) → ℝ) : ℝ :=
  ∫ x, f x * ψ x ^ 2

/-- The value of `A` in the ground state, or its least value if there are several: the lower limit of
`A ψ` as the energy of `ψ` tends to the lowest. -/
noncomputable def Particles.groundValue {N : ℕ} (S : Particles N) (A : ((Fin N → Space) → ℝ) → ℝ) : ℝ :=
  sSup {a | ∃ ε > 0, ∀ ψ, S.IsState ψ → S.energy ψ ≤ S.groundEnergy + ε → a ≤ A ψ}

noncomputable def geometryA : List (ℝ × Space) :=
  [(7, !₂[0, 0, -0.812]), (6, !₂[0, 0, 1.397]), (1, !₂[0, 0, -2.692])]

noncomputable def geometryB : List (ℝ × Space) :=
  [(6, !₂[0, 0, -0.946]), (7, !₂[0, 0, 1.233]), (1, !₂[0, 0, -2.959])]

noncomputable def quantity : ℝ :=
  (molecule 14 7 geometryA).groundEnergy
    - (molecule 14 7 geometryB).groundEnergy

def Claim (bound : ℝ) : Prop :=
  bound ≤ quantity
```

## Numerical facts

These assertions were checked in ball arithmetic. The proof assumes them, as the proposition `Facts` about exact real numbers, with their definitions in the namespace `Numerics`. A body of `...` stands for an array in the certificate.

```python
# Left out here: 87 repetitive lines, which define qm_cell, qm_below_gaussian, qm_below_shell, qm_below_soft, qm_below_power, qm_below_poles, qm_gauss_derivative, qm_gauss_coefficient, qm_boys_down, qm_hermite_coulomb, qm_expansion, qm_product and more.

# Two comparisons: d = 0 bounds A from below by B, and d = 1 the reverse.
def cEta(d: Nat) -> Real: ...
def cOmega(d: Nat) -> Real: ...
def cE(d: Nat) -> Real: ...
def cA(d: Nat, i: Nat) -> Real: ...
def cB(d: Nat, i: Nat) -> Real: ...
def cF(d: Nat, j: Nat) -> Real: ...
def cG(d: Nat, j: Nat) -> Real: ...
def cP(d: Nat, j: Nat) -> Real: ...
def cQ(d: Nat, k: Nat) -> Real: ...
def cV(d: Nat, k: Nat) -> Real: ...
def cR(d: Nat, k: Nat) -> Real: ...
def cM() -> Nat: ...
def cK() -> Nat: ...

# C, N and H of the target, the scale and shift to the reference, and its H.
def cT(d: Nat) -> Real:
    return 2.179 / 2.209 if d == 0 else 2.209 / 2.179
def cShift(d: Nat) -> Real:
    return -0.946 + cT(0) * 1.397 if d == 0 else 1.397 - cT(1) * 0.946
def cOld(d: Nat) -> Real:
    return (cShift(0) + 2.959) / cT(0) if d == 0 else (cShift(1) + 2.692) / cT(1)
def cZ(d: Nat, i: Nat) -> Real:
    return (1.397 if i == 0 else -0.812 if i == 1 else -2.692) if d == 0 else (-0.946 if i == 0 else 1.233 if i == 1 else -2.959)
def cTau(d: Nat) -> Real:
    return 1 - cEta(d)
def cKappa(d: Nat) -> Real:
    return (1 - cEta(d) * cT(d)) / cTau(d)
def cCharge(d: Nat, i: Nat) -> Real:
    return 6 * cKappa(d) if i == 0 else 7 * cKappa(d) if i == 1 else 1 / cTau(d)
def cAnti(d: Nat) -> Real:
    return cEta(d) * cT(d) / cTau(d)
def cN(d: Nat, i: Nat) -> Real:
    return cCharge(d, i) / cA(d, i)

# The cell has r <= rho <= r + h and z <= x_2 <= z + h. These bound the squared distance from q on the axis.
def near(r: Real, z: Real, h: Real, q: Real) -> Real:
    return r ** 2 + max(0, max(z - q, q - (z + h))) ** 2
def far(r: Real, z: Real, h: Real, q: Real) -> Real:
    return (r + h) ** 2 + max(abs(z - q), abs(z + h - q)) ** 2
def lo4(a: Real, b: Real, c: Real, d: Real) -> Real:
    return min(min(a * c, a * d), min(b * c, b * d))
def hi4(a: Real, b: Real, c: Real, d: Real) -> Real:
    return max(max(a * c, a * d), max(b * c, b * d))
def soft(m: Real, s: Real) -> Real:
    return erf(m * sqrt(s)) / sqrt(s) if 0 < s else 2 * m / sqrt(pi)

def gapAt(Z: Real, N: Real, A: Real, b: Real, r: Real) -> Real:
    e = exp(-(2 * b) * r ** 2)
    return -(Z * ((1 - e) / r)) + A * e * (2 * b ** 2 * r ** 2 - 3 * b - N ** 2 / 8)
# A bound on its second derivative.
def gapM(Z: Real, N: Real, A: Real, b: Real) -> Real:
    return 2 * Z * (2 * b) * sqrt(2 * b) + A * (10 * b ** 2 + 4 * b * (3 * b + N ** 2 / 8))
def lowGap(Z: Real, N: Real, A: Real, b: Real, l: Real, u: Real) -> Real:
    return (min(gapAt(Z, N, A, b, sqrt(l)), gapAt(Z, N, A, b, sqrt(u))) - gapM(Z, N, A, b) * (sqrt(u) - sqrt(l)) ** 2 / 8 if 0 < l
        else -Z * (2 * b * sqrt(u)) + A * exp(-(2 * b) * u) * (2 * b ** 2 * l) - A * exp(-(2 * b) * l) * (N ** 2 / 8 + 3 * b))
def lowSoft(q: Real, m: Real, l: Real, u: Real) -> Real:
    return q * soft(m, u) if 0 <= q else q * soft(m, l)

def lowGain(d: Nat, r: Real, z: Real, h: Real) -> Real:
    @table(cM())
    def El(j: Nat) -> Real:
        return exp(-cG(d, j) * far(r, z, h, cP(d, j)))
    @table(cM())
    def Eu(j: Nat) -> Real:
        return exp(-cG(d, j) * near(r, z, h, cP(d, j)))
    @table(3)
    def Fl(i: Nat) -> Real:
        return exp(-(2 * cB(d, i)) * far(r, z, h, cZ(d, i)))
    @table(3)
    def Fu(i: Nat) -> Real:
        return exp(-(2 * cB(d, i)) * near(r, z, h, cZ(d, i)))
    @table(cM())
    def al(j: Nat) -> Real:
        return lo4(cF(d, j), cF(d, j), z - cP(d, j), z + h - cP(d, j))
    @table(cM())
    def au(j: Nat) -> Real:
        return hi4(cF(d, j), cF(d, j), z - cP(d, j), z + h - cP(d, j))
    g1l = sum(lo4(cF(d, j), cF(d, j), El(j), Eu(j)) for j in range(cM()))
    g1u = sum(hi4(cF(d, j), cF(d, j), El(j), Eu(j)) for j in range(cM()))
    g2l = sum(lo4(al(j), au(j), El(j), Eu(j)) for j in range(cM()))
    g2u = sum(hi4(al(j), au(j), El(j), Eu(j)) for j in range(cM()))
    dl = sum(lo4(lo4(cF(d, j), cF(d, j), 3 - 2 * cG(d, j) * far(r, z, h, cP(d, j)), 3 - 2 * cG(d, j) * near(r, z, h, cP(d, j))),
        hi4(cF(d, j), cF(d, j), 3 - 2 * cG(d, j) * far(r, z, h, cP(d, j)), 3 - 2 * cG(d, j) * near(r, z, h, cP(d, j))),
        El(j), Eu(j)) for j in range(cM()))
    wl = 1 - sum(cA(d, i) * Fu(i) for i in range(3))
    wu = 1 - sum(cA(d, i) * Fl(i) for i in range(3))
    w1l = sum(4 * cB(d, i) * cA(d, i) * Fl(i) for i in range(3))
    w1u = sum(4 * cB(d, i) * cA(d, i) * Fu(i) for i in range(3))
    w2l = sum(4 * cB(d, i) * cA(d, i) * lo4(z - cZ(d, i), z + h - cZ(d, i), Fl(i), Fu(i)) for i in range(3))
    w2u = sum(4 * cB(d, i) * cA(d, i) * hi4(z - cZ(d, i), z + h - cZ(d, i), Fl(i), Fu(i)) for i in range(3))
    x = dl - (r + h) ** 2 * max(g1l ** 2, g1u ** 2) - max(g2l ** 2, g2u ** 2)
    return (lo4(r ** 2, (r + h) ** 2, lo4(w1l, w1u, g1l, g1u), hi4(w1l, w1u, g1l, g1u))
        + lo4(w2l, w2u, g2l, g2u) + lo4(wl, wu, x, x))

def lowAll(d: Nat, r: Real, z: Real, h: Real) -> Real:
    return (sum(lowGap(cCharge(d, i), cN(d, i), cA(d, i), cB(d, i), near(r, z, h, cZ(d, i)), far(r, z, h, cZ(d, i))) for i in range(3))
        + cAnti(d) / sqrt(far(r, z, h, cOld(d)))
        + cKappa(d) * (sum(lowSoft(cQ(d, k), 1 / sqrt(cOmega(d) + cV(d, k)), near(r, z, h, cR(d, k)), far(r, z, h, cR(d, k))) for k in range(cK()))
            - 1 / sqrt(2 * pi * cOmega(d)))
        + lowGain(d, r, z, h) / 2)

def lowW(d: Nat, r: Real, z: Real, h: Real) -> Real:
    return 1 - sum(cA(d, i) * exp(-(2 * cB(d, i)) * near(r, z, h, cZ(d, i))) for i in range(3))

# 1 if the cell, or each of its parts, passes.
def passes(n: Nat, d: Nat, r: Real, z: Real, h: Real) -> Nat:
    return 1 if 0 < lowW(d, r, z, h) and cE(d) <= lowAll(d, r, z, h) else 0 if n == 0 else (
        passes(n - 1, d, r, z, h / 2) * passes(n - 1, d, r + h / 2, z, h / 2)
        * passes(n - 1, d, r, z + h / 2, h / 2) * passes(n - 1, d, r + h / 2, z + h / 2, h / 2))

# Bounds at least 32 from the origin, along or away from the axis.
def outW(d: Nat) -> Real:
    return sum(cA(d, i) * exp(-(2 * cB(d, i)) * 288) for i in range(3))
def outG(d: Nat) -> Real:
    return sum(abs(cF(d, j)) * ((1 + 2 * (1 + 2 * cG(d, j)) / cG(d, j)) * exp(-cG(d, j) * 288)) for j in range(cM()))
def outV(d: Nat) -> Real:
    return sum(4 * cB(d, i) * cA(d, i) * ((1 + 1 / cB(d, i)) * exp(-(2 * cB(d, i)) * 288)) for i in range(3))
def outAll(d: Nat) -> Real:
    return (sum(-(cCharge(d, i) / 24) - cA(d, i) * (cN(d, i) ** 2 / 8 + 3 * cB(d, i)) * exp(-(2 * cB(d, i)) * 288) for i in range(3))
        + cKappa(d) * (sum(min(0, cQ(d, k)) / 24 for k in range(cK())) - 1 / sqrt(2 * pi * cOmega(d)))
        - 3 * (outV(d) * outG(d) + outG(d) + outG(d) ** 2) / 2)

assert all(0 < cEta(d) and 0 < cTau(d) and 0 < cKappa(d) and 0 < cAnti(d) and 0 < cOmega(d) and 0 < 1 - cEta(d) * cT(d) ** 2
    and outW(d) < 1 and cE(d) <= outAll(d) for d in range(2))
assert all(0 < cA(d, i) and 0 < cB(d, i) and 0 < cCharge(d, i) and abs(cZ(d, i)) <= 8 for d in range(2) for i in range(3))
assert all(0 < cG(d, j) and abs(cP(d, j)) <= 8 for d in range(2) for j in range(cM()))
assert all(0 < cV(d, k) and abs(cR(d, k)) <= 8 for d in range(2) for k in range(cK()))
assert all(passes(14, d, real(i) / 2, real(j) / 2 - 32, 1 / 2) == 1 for d in range(2) for j in range(128) for i in range(64))

def uM() -> Nat: ...
def uA(d: Nat, p: Nat) -> Real: ...
def uX(d: Nat, p: Nat, k: Nat) -> Real: ...
def uC(d: Nat, i: Nat, p: Nat) -> Real: ...
def uE(d: Nat) -> Real: ...

# The nuclei, as in the problem.
def uZ(d: Nat, i: Nat) -> Real:
    return (real(7) if i == 0 else real(6) if i == 1 else real(1)) if d == 0 else (real(6) if i == 0 else real(7) if i == 1 else real(1))
def uR(d: Nat, i: Nat) -> Real:
    return (-0.812 if i == 0 else 1.397 if i == 1 else -2.692) if d == 0 else (-0.946 if i == 0 else 1.233 if i == 1 else -2.959)

def uProd(a: Real, A: Real, b: Real, B: Real) -> Real:
    return exp(-(a * b / (a + b)) * (A - B) ** 2)

@table(2, uM(), uM())
def uK(d: Nat, p: Nat, q: Nat) -> Real:
    return (uProd(uA(d, p), uX(d, p, 0), uA(d, q), uX(d, q, 0)) * uProd(uA(d, p), uX(d, p, 1), uA(d, q), uX(d, q, 1))
        * uProd(uA(d, p), uX(d, p, 2), uA(d, q), uX(d, q, 2)))
@table(2, uM(), uM(), 3)
def uP(d: Nat, p: Nat, q: Nat, k: Nat) -> Real:
    return (uA(d, p) * uX(d, p, k) + uA(d, q) * uX(d, q, k)) / (uA(d, p) + uA(d, q))
@table(2, uM(), uM())
def uS(d: Nat, p: Nat, q: Nat) -> Real:
    return uK(d, p, q) * sqrt(pi / (uA(d, p) + uA(d, q))) ** 3

# The kinetic energy and the nuclei.
@table(2, uM(), uM())
def uH(d: Nat, p: Nat, q: Nat) -> Real:
    a = uA(d, p)
    b = uA(d, q)
    m = a * b / (a + b)
    R = (uX(d, p, 0) - uX(d, q, 0)) ** 2 + (uX(d, p, 1) - uX(d, q, 1)) ** 2 + (uX(d, p, 2) - uX(d, q, 2)) ** 2
    return m * (3 - 2 * m * R) * uS(d, p, q) - sum(uZ(d, i) * (2 * pi / (a + b) * uK(d, p, q) * boys(0, (a + b) * (
        uP(d, p, q, 0) ** 2 + uP(d, p, q, 1) ** 2 + (uP(d, p, q, 2) - uR(d, i)) ** 2))) for i in range(3))

# Gram and Schmidt.
@table(2, 7, 7)
def uW(d: Nat, i: Nat, j: Nat) -> Real:
    return (sum(uC(d, j, p) * sum(uS(d, p, q) * uC(d, i, q) for q in range(uM())) for p in range(uM()))
        - sum(uW(d, k, j) * uW(d, k, i) / uW(d, k, k) for k in range(i)))
@table(2, 7, uM())
def uU(d: Nat, i: Nat, p: Nat) -> Real:
    return (uC(d, i, p) - sum(uW(d, k, i) / sqrt(uW(d, k, k)) * uU(d, k, p) for k in range(i))) / sqrt(uW(d, i, i))
@table(2, uM(), uM())
def uD(d: Nat, p: Nat, q: Nat) -> Real:
    return sum(uU(d, i, p) * uU(d, i, q) for i in range(7))

def uG(d: Nat, p: Nat, q: Nat, r: Nat, s: Nat) -> Real:
    a = uA(d, p) + uA(d, q)
    b = uA(d, r) + uA(d, s)
    return 2 * pi ** 2 * sqrt(pi / (a + b)) / (a * b) * (uK(d, p, q) * uK(d, r, s) * boys(0, a * b / (a + b) * (
        (uP(d, p, q, 0) - uP(d, r, s, 0)) ** 2 + (uP(d, p, q, 1) - uP(d, r, s, 1)) ** 2 + (uP(d, p, q, 2) - uP(d, r, s, 2)) ** 2)))

def uNuc(d: Nat) -> Real:
    return sum(uZ(d, i) * uZ(d, j) / abs(uR(d, i) - uR(d, j)) for i in range(3) for j in range(i))

def uEnergy(d: Nat) -> Real:
    return (uNuc(d) + sum(2 * uD(d, p, q) * uH(d, p, q) for p in range(uM()) for q in range(uM()))
        + sum((2 * uD(d, p, q) * uD(d, r, s) - uD(d, p, s) * uD(d, q, r)) * uG(d, p, q, r, s)
            for p in range(uM()) for q in range(uM()) for r in range(uM()) for s in range(uM())))

assert all(0 < uA(d, p) for d in range(2) for p in range(uM()))
assert all(0 < uW(d, i, i) for d in range(2) for i in range(7))
assert show(uEnergy(0)) < uE(0)
assert show(uEnergy(1)) < uE(1)

@table(2)
def mCharges(d: Nat) -> Real:
    return sum(cQ(d, k) * soft(1 / sqrt(cV(d, k) + cV(d, l)), (cR(d, k) - cR(d, l)) ** 2) * cQ(d, l) for k in range(cK()) for l in range(cK()))
def mTrace(d: Nat, i: Nat) -> Real:
    return 3 * cN(d, i) ** 5 / (8 * pi) * (cA(d, i) * (4 * pi * (2 / (2 * cN(d, i)) ** 3
        - 2 * cB(d, i) * 24 / (2 * cN(d, i)) ** 5 + (2 * cB(d, i)) ** 2 / 2 * 720 / (2 * cN(d, i)) ** 7
        - (2 * cB(d, i)) ** 3 / 8 * 40320 / (2 * cN(d, i)) ** 9 + (2 * cB(d, i)) ** 4 / 64 * 3628800 / (2 * cN(d, i)) ** 11)))
def mRest(d: Nat) -> Real:
    return 14 * cE(d) - 2 * sum(mTrace(d, i) for i in range(3)) - cKappa(d) * mCharges(d) / 2
# A lower bound on the target's energy minus the reference's.
def mBound(d: Nat) -> Real:
    return (cTau(d) * mRest(d) + uNuc(d) - cEta(d) * cT(d) ** 2 * uNuc(1 - d) - (1 - cEta(d) * cT(d) ** 2) * uE(1 - d))

assert all(show(mBound(d)) > (-10.9149 if d == 0 else -10.231) for d in range(2))
```

The certificate's arrays, by value or by size: cEta = [0.7722782373697298, 0.7644114532879291]; cOmega = [0.1733416488089512, 0.20710039613843906]; cE = [-2.059022, -1.761227]; cA: 2 × 3; cB: 2 × 3; cF: 2 × 23; cG: 2 × 23; cP: 2 × 23; cQ: 2 × 19; cV: 2 × 19; cR: 2 × 19; cM = 23; cK = 19; uM = 53; uA: 2 × 53; uX: 2 × 53 × 3; uC: 2 × 7 × 53; uE = [-92.75, -92.7652].

The calls to `show` printed:

```text
[-92.75009248388518080613931 +/- 2.19e-24]
[-92.76530158180015290623417 +/- 2.28e-24]
[-10.91486610505041266216014 +/- 2.48e-24]
[-10.23092338513114072393352 +/- 3.29e-24]
```

## Proof

Comments that start with `-->` or `/->` are Lean's own output: what is new in the first goal and its hypotheses before the next tactic, apart from very long entries. In them, … is a subterm that hasn't changed since that goal or hypothesis was last shown.

```lean
-- Left out here: 1327 repetitive declarations (Config, unit, unitOf, …, orbitals_of_gramSchmidt).
section
open QM Real
namespace LB

/-- A Gaussian. -/
noncomputable def chi (A b : ℝ) (c x : Space) : ℝ := √A * exp (-b * ‖x - c‖ ^ 2)

theorem pd_chi (A b : ℝ) (c : Space) (k : Fin 3) :
    pd (unit k) (chi A b c) = fun x => -2 * b * (x k - c k) * chi A b c x := by
  funext x
  --> x : Space  ⊢ pd (unit k) (chi A b c) x = -2 * b * (x.ofLp k - c.ofLp k) * chi A b c x
  unfold chi
  --> ⊢ pd (unit k) (fun x => √A * rexp (-b * ‖x - c‖ ^ 2)) x = -2 * b * (x.ofLp k - c.ofLp k) * (√A * rexp (-b * ‖x - c‖ ^ 2))
  simp (disch := fun_prop) only [pd_const_mul, pd_exp, pd_norm_sq]
  --> ⊢ √A * (rexp (-b * ‖x - c‖ ^ 2) * (-b * (2 * (x.ofLp k - c.ofLp k)))) = …
  ring

theorem smooth_chi (A b : ℝ) (c : Space) : ContDiff ℝ (⊤ : ℕ∞) (chi A b c) := by
  unfold chi
  --> ⊢ ContDiff ℝ ↑⊤ fun x => √A * rexp (-b * ‖x - c‖ ^ 2)
  fun_prop

theorem pd_pd_chi (A b : ℝ) (c : Space) (k : Fin 3) (x : Space) :
    pd (unit k) (pd (unit k) (chi A b c)) x = (4 * b ^ 2 * (x k - c k) ^ 2 - 2 * b) * chi A b c x := by
  rw [pd_chi]
  --> ⊢ pd (unit k) (fun x => -2 * b * (x.ofLp k - c.ofLp k) * chi A b c x) x = …
  have h := smooth_chi A b c
  --> h : ContDiff ℝ (↑⊤) (chi A b c)
  have hd : DifferentiableAt ℝ (chi A b c) x := h.differentiable (by simp) x
  rw [pd_mul (by fun_prop) hd, pd_chi]
  --> ⊢ pd (unit k) (fun x => -2 * b * (x.ofLp k - c.ofLp k)) x * chi A b c x + -2 * b * (x.ofLp k - c.ofLp k) * … x = …
  simp (disch := fun_prop) only [pd_const_mul, pd_sub, pd_const, pd_coord]
  --> ⊢ -2 * b * ((if True then 1 else 0) - 0) * chi A b c x + -2 * b * (x.ofLp k - c.ofLp k) * (-2 * b * (x.ofLp k - c.ofLp k) * chi A b c x) = …
  simp [unit]
  --> ⊢ -(2 * b * chi A b c x) + 2 * b * (x.ofLp k - c.ofLp k) * (2 * b * (x.ofLp k - c.ofLp k) * chi A b c x) = …
  ring

theorem col {Z A b : ℝ} (hZ : 0 < Z) (hA : 0 ≤ A) (c : Space) {u : Space → ℝ} (hu : Test u) :
    (∫ x, A * exp (-(2 * b) * ‖x - c‖ ^ 2) * (Z / ‖x - c‖ - Z ^ 2 / 8 + (2 * b ^ 2 * ‖x - c‖ ^ 2 - 3 * b)) * u x ^ 2)
      - 3 * Z ^ 5 / (8 * π) * (∫ x, exp (-Z * ‖x - c‖) * chi A b c x * u x) ^ 2 ≤
    (∫ x, A * exp (-(2 * b) * ‖x - c‖ ^ 2) * gradSq u x) / 2 := by
  have hs := smooth_chi A b c
  --> hs : ContDiff ℝ (↑⊤) (chi A b c)
  have ht : Test fun x => chi A b c x * u x := hu.smooth_mul hs
  have h := hydrogen_gap hZ c ht
  --> h : (-Z ^ 2 / 8 * ∫ (x : Space), (chi A b c x * u x) ^ 2) - 3 * Z ^ 5 / (8 * π) * (∫ (x : Space), rexp (-Z * ‖x - c‖) * (chi A b c x * u x)) ^ 2 ≤ form₁ (fun x => -Z / ‖x - c‖) (fun x => chi A b c x * u x) fun x => chi A b c x * u x
  have sq (x) : chi A b c x ^ 2 = A * exp (-(2 * b) * ‖x - c‖ ^ 2) := by
    rw [chi, mul_pow, sq_sqrt hA, ← exp_nat_mul]; congr 2; push_cast; /-> ⊢ 2 * (-b * ‖x - c‖ ^ 2) = -(2 * b) * ‖x - c‖ ^ 2 -/ ring
  rw [form₁_self (by fun_prop) ht.trial] at h
  --> h : … ≤ (∫ (x : Space), gradSq (fun x => chi A b c x * u x) x) / 2 + ∫ (x : Space), -Z / ‖x - c‖ * (chi A b c x * u x) ^ 2
  have e1 : ∫ x, gradSq (fun x => chi A b c x * u x) x =
      (∫ x, A * exp (-(2 * b) * ‖x - c‖ ^ 2) * gradSq u x) -
        ∫ x, A * exp (-(2 * b) * ‖x - c‖ ^ 2) * (4 * b ^ 2 * ‖x - c‖ ^ 2 - 6 * b) * u x ^ 2 := by
    have i1 (k : Fin 3) : Integrable fun x => chi A b c x ^ 2 * pd (unit k) u x ^ 2 :=
      (((hu.pd (unit k)).pow 2).smooth_mul (hs.pow 2)).integrable
    have i2 (k : Fin 3) : Integrable fun x => chi A b c x * pd (unit k) (pd (unit k) (chi A b c)) x * u x ^ 2 := by
      simp only [pd_pd_chi]
      --> ⊢ Integrable (fun x => chi A b c x * ((4 * b ^ 2 * (x.ofLp k - c.ofLp k) ^ 2 - 2 * b) * chi A b c x) * u x ^ 2) volume
      exact ((hu.pow 2).smooth_mul (g := fun x => chi A b c x * ((4 * b ^ 2 * (x k - c k) ^ 2 - 2 * b) * chi A b c x))
        (by fun_prop)).integrable
    have i0 (k : Fin 3) : Integrable fun x => pd (unit k) (fun x => chi A b c x * u x) x ^ 2 :=
      ((ht.pd (unit k)).pow 2).integrable
    unfold gradSq
    --> ⊢ ∫ (x : Space), ∑ k, pd (unit k) (fun x => chi A b c x * u x) x ^ 2 = (∫ (x : Space), A * rexp (-(2 * b) * ‖x - c‖ ^ 2) * ∑ k, pd (unit k) u x ^ 2) - …
    rw [integral_finsetSum _ fun k _ => i0 k]
    --> ⊢ ∑ i, ∫ (a : Space), pd (unit i) (fun x => chi A b c x * u x) a ^ 2 = …
    simp only [integral_pd_mul_sq hs hu]
    --> ⊢ ∑ x, ((∫ (x_1 : Space), chi A b c x_1 ^ 2 * pd (unit x) u x_1 ^ 2) - ∫ (x_1 : Space), chi A b c x_1 * pd (unit x) (pd (unit x) (chi A b c)) x_1 * u x_1 ^ 2) = …
    rw [Finset.sum_sub_distrib, ← integral_finsetSum _ fun k _ => i1 k, ← integral_finsetSum _ fun k _ => i2 k]
    --> ⊢ (∫ (a : Space), ∑ i, chi A b c a ^ 2 * pd (unit i) u a ^ 2) - ∫ (a : Space), ∑ i, chi A b c a * pd (unit i) (pd (unit i) (chi A b c)) a * u a ^ 2 = …
    congr 2
    --> ⊢ (fun a => …) = fun x => …
    · funext x; /-> x : Space  ⊢ ∑ i, chi A b c x ^ 2 * pd (unit i) u x ^ 2 = A * rexp (-(2 * b) * ‖x - c‖ ^ 2) * ∑ k, pd (unit k) u x ^ 2 -/ simp only [← sq, Finset.mul_sum]
    --> ⊢ (fun a => …) = fun x => …
    · funext x
      --> x : Space  ⊢ ∑ i, chi A b c x * pd (unit i) (pd (unit i) (chi A b c)) x * u x ^ 2 = …
      have hx := sq x
      --> hx : chi A b c x ^ 2 = A * rexp (-(2 * b) * ‖x - c‖ ^ 2)
      simp only [pd_pd_chi]
      --> ⊢ ∑ x_1, chi A b c x * ((4 * b ^ 2 * (x.ofLp x_1 - c.ofLp x_1) ^ 2 - 2 * b) * chi A b c x) * u x ^ 2 = …
      rw [← hx, EuclideanSpace.real_norm_sq_eq]
      --> ⊢ … = chi A b c x ^ 2 * (4 * b ^ 2 * ∑ i, (x - c).ofLp i ^ 2 - 6 * b) * u x ^ 2
      simp only [Fin.sum_univ_three, PiLp.sub_apply]
      --> ⊢ chi A b c x * ((4 * b ^ 2 * (x.ofLp 0 - c.ofLp 0) ^ 2 - 2 * b) * chi A b c x) * u x ^ 2 + chi A b c x * ((4 * b ^ 2 * (x.ofLp 1 - c.ofLp 1) ^ 2 - 2 * b) * chi A b c x) * u x ^ 2 + chi A b c x * ((4 * b ^ 2 * (x.ofLp 2 - c.ofLp 2) ^ 2 - 2 * b) * chi A b c x) * u x ^ 2 = chi A b c x ^ 2 * (4 * b ^ 2 * ((x.ofLp 0 - c.ofLp 0) ^ 2 + (x.ofLp 1 - c.ofLp 1) ^ 2 + (x.ofLp 2 - c.ofLp 2) ^ 2) - 6 * b) * u x ^ 2
      ring
  have j1 : Integrable fun x => -Z / ‖x - c‖ * (chi A b c x * u x) ^ 2 :=
    ((show Weight fun x : Space => -Z / ‖x - c‖ by fun_prop).mul_rapid (ht.pow 2).rapid).integrable
  have j2 : Integrable fun x => (chi A b c x * u x) ^ 2 := (ht.pow 2).integrable
  have j3 : Integrable fun x => A * exp (-(2 * b) * ‖x - c‖ ^ 2) * (4 * b ^ 2 * ‖x - c‖ ^ 2 - 6 * b) * u x ^ 2 :=
    ((hu.pow 2).smooth_mul (g := fun x => A * exp (-(2 * b) * ‖x - c‖ ^ 2) * (4 * b ^ 2 * ‖x - c‖ ^ 2 - 6 * b))
        (by fun_prop)).integrable
  have e2 : (∫ x, A * exp (-(2 * b) * ‖x - c‖ ^ 2) * (Z / ‖x - c‖ - Z ^ 2 / 8 + (2 * b ^ 2 * ‖x - c‖ ^ 2 - 3 * b)) * u x ^ 2) =
      -(∫ x, -Z / ‖x - c‖ * (chi A b c x * u x) ^ 2) - Z ^ 2 / 8 * (∫ x, (chi A b c x * u x) ^ 2) +
      (∫ x, A * exp (-(2 * b) * ‖x - c‖ ^ 2) * (4 * b ^ 2 * ‖x - c‖ ^ 2 - 6 * b) * u x ^ 2) / 2 := by
    have k1 : Integrable fun x => -(-Z / ‖x - c‖ * (chi A b c x * u x) ^ 2) := j1.neg
    have k2 : Integrable fun x => Z ^ 2 / 8 * (chi A b c x * u x) ^ 2 := j2.const_mul _
    have k3 : Integrable fun x => -(-Z / ‖x - c‖ * (chi A b c x * u x) ^ 2) - Z ^ 2 / 8 * (chi A b c x * u x) ^ 2 :=
      k1.sub k2
    rw [← integral_neg, ← integral_const_mul, ← integral_div, ← integral_sub k1 k2,
      ← integral_add k3 (j3.div_const _)]
    --> ⊢ … = ∫ (a : Space), -(-Z / ‖a - c‖ * (chi A b c a * u a) ^ 2) - Z ^ 2 / 8 * (chi A b c a * u a) ^ 2 + A * rexp (-(2 * b) * ‖a - c‖ ^ 2) * (4 * b ^ 2 * ‖a - c‖ ^ 2 - 6 * b) * u a ^ 2 / 2
    congr 1; funext x
    --> x : Space
    --> ⊢ … = -(-Z / ‖x - c‖ * (chi A b c x * u x) ^ 2) - Z ^ 2 / 8 * (chi A b c x * u x) ^ 2 + A * rexp (-(2 * b) * ‖x - c‖ ^ 2) * (4 * b ^ 2 * ‖x - c‖ ^ 2 - 6 * b) * u x ^ 2 / 2
    simp only [mul_pow, sq]; /-> ⊢ … = -(-Z / ‖x - c‖ * (A * rexp (-(2 * b) * ‖x - c‖ ^ 2) * u x ^ 2)) - Z ^ 2 / 8 * (A * rexp (-(2 * b) * ‖x - c‖ ^ 2) * u x ^ 2) + … -/ ring
  have e3 : ∫ x, exp (-Z * ‖x - c‖) * (chi A b c x * u x) = ∫ x, exp (-Z * ‖x - c‖) * chi A b c x * u x := by
    simp only [mul_assoc]
  rw [e1, e3] at h
  --> h : … - 3 * Z ^ 5 / (8 * π) * (∫ (x : Space), rexp (-Z * ‖x - c‖) * chi A b c x * u x) ^ 2 ≤ ((∫ (x : Space), A * rexp (-(2 * b) * ‖x - c‖ ^ 2) * gradSq u x) - ∫ (x : Space), A * rexp (-(2 * b) * ‖x - c‖ ^ 2) * (4 * b ^ 2 * ‖x - c‖ ^ 2 - 6 * b) * u x ^ 2) / 2 + …
  rw [e2]
  --> ⊢ ((-∫ (x : Space), -Z / ‖x - c‖ * (chi A b c x * u x) ^ 2) - Z ^ 2 / 8 * ∫ (x : Space), (chi A b c x * u x) ^ 2) + (∫ (x : Space), A * rexp (-(2 * b) * ‖x - c‖ ^ 2) * (4 * b ^ 2 * ‖x - c‖ ^ 2 - 6 * b) * u x ^ 2) / 2 - … ≤ …
  linarith

section
variable (n m : ℕ) (A b f a : ℕ → ℝ) (c p : ℕ → Space)
noncomputable def wf (x : Space) : ℝ := 1 - ∑ i ∈ Finset.range n, A i * exp (-(2 * b i) * ‖x - c i‖ ^ 2)
noncomputable def dw (k : Fin 3) (x : Space) : ℝ :=
  ∑ i ∈ Finset.range n, 4 * b i * A i * (x k - c i k) * exp (-(2 * b i) * ‖x - c i‖ ^ 2)
noncomputable def gf (k : Fin 3) (x : Space) : ℝ :=
  ∑ j ∈ Finset.range m, f j * (x k - p j k) * exp (-a j * ‖x - p j‖ ^ 2)
noncomputable def dg (k : Fin 3) (x : Space) : ℝ :=
  ∑ j ∈ Finset.range m, f j * (1 - 2 * a j * (x k - p j k) ^ 2) * exp (-a j * ‖x - p j‖ ^ 2)
/-- What Barta's inequality gains. -/
noncomputable def gain (x : Space) : ℝ := ∑ k : Fin 3,
  (dw n A b c k x * gf m f a p k x + wf n A b c x * dg m f a p k x - wf n A b c x * gf m f a p k x ^ 2)
/-- What the hydrogen gaps gain. -/
noncomputable def gaps (Z : ℕ → ℝ) (x : Space) : ℝ := ∑ i ∈ Finset.range n,
  A i * exp (-(2 * b i) * ‖x - c i‖ ^ 2) * (Z i / ‖x - c i‖ - Z i ^ 2 / 8 + (2 * b i ^ 2 * ‖x - c i‖ ^ 2 - 3 * b i))
end

variable {n m : ℕ} {A b f a : ℕ → ℝ} {c p : ℕ → Space} {Z : ℕ → ℝ}

theorem tempered_gauss {b : ℝ} (hb : 0 < b) (c : Space) : Trial fun x : Space => exp (-b * ‖x - c‖ ^ 2) := by
  fun_prop (disch := positivity)

theorem one (hZ : ∀ i < n, 0 < Z i) (hA : ∀ i < n, 0 ≤ A i) (hb : ∀ i < n, 0 < b i) (ha : ∀ j < m, 0 < a j)
    {v : Space → ℝ} (hv : Weight v) {e : ℝ} (hw : ∀ x, 0 < wf n A b c x)
    (h : ∀ᵐ x, e ≤ v x + gaps n A b c Z x + gain n m A b f a c p x / 2) {u : Space → ℝ} (hu : Test u) :
    e * ∫ x, u x ^ 2 ≤ form₁ v u u + ∑ i ∈ Finset.range n, 3 * Z i ^ 5 / (8 * π) *
      (∫ x, exp (-Z i * ‖x - c i‖) * chi (A i) (b i) (c i) x * u x) ^ 2 := by
  have E (i) (hi : i ∈ Finset.range n) : Trial fun x : Space => exp (-(2 * b i) * ‖x - c i‖ ^ 2) := by
    have := hb i (Finset.mem_range.1 hi)
    --> this : 0 < b i
    fun_prop (disch := positivity)
  have E' (j) (hj : j ∈ Finset.range m) : Trial fun x : Space => exp (-a j * ‖x - p j‖ ^ 2) := by
    have := ha j (Finset.mem_range.1 hj)
    --> this : 0 < a j
    fun_prop (disch := positivity)
  have sw : ContDiff ℝ (⊤ : ℕ∞) (wf n A b c) := by unfold wf; /-> ⊢ ContDiff ℝ ↑⊤ fun x => 1 - ∑ i ∈ Finset.range n, A i * rexp (-(2 * b i) * ‖x - c i‖ ^ 2) -/ fun_prop
  have sg (k) : ContDiff ℝ (⊤ : ℕ∞) (gf m f a p k) := by unfold gf; /-> ⊢ ContDiff ℝ ↑⊤ fun x => ∑ j ∈ Finset.range m, f j * (x.ofLp k - (p j).ofLp k) * rexp (-a j * ‖x - p j‖ ^ 2) -/ fun_prop
  have sdw (k) : ContDiff ℝ (⊤ : ℕ∞) (dw n A b c k) := by unfold dw; /-> ⊢ ContDiff ℝ ↑⊤ fun x => ∑ i ∈ Finset.range n, 4 * b i * A i * (x.ofLp k - (c i).ofLp k) * rexp (-(2 * b i) * ‖x - c i‖ ^ 2) -/ fun_prop
  have sdg (k) : ContDiff ℝ (⊤ : ℕ∞) (dg m f a p k) := by unfold dg; /-> ⊢ ContDiff ℝ ↑⊤ fun x => ∑ j ∈ Finset.range m, f j * (1 - 2 * a j * (x.ofLp k - (p j).ofLp k) ^ 2) * rexp (-a j * ‖x - p j‖ ^ 2) -/ fun_prop
  have tw : Tempered (wf n A b c) :=
    (Tempered.const 1).sub (Tempered.sum _ fun i hi => (Tempered.const _).mul (E i hi).tempered)
  have cf (q : Space) (k : Fin 3) : Tempered fun x : Space => x k - q k := by fun_prop
  have tdw (k) : Tempered (dw n A b c k) := Tempered.sum _ fun i hi =>
    ((Tempered.const (4 * b i * A i)).mul (cf (c i) k)).mul (E i hi).tempered
  have tg (k) : Tempered (gf m f a p k) := Tempered.sum _ fun i hi =>
    ((Tempered.const (f i)).mul (cf (p i) k)).mul (E' i hi).tempered
  have tdg (k) : Tempered (dg m f a p k) := Tempered.sum _ fun i hi =>
    ((Tempered.const (f i)).mul ((Tempered.const 1).sub ((Tempered.const (2 * a i)).mul ((cf (p i) k).pow 2)))).mul
      (E' i hi).tempered
  have pe (B : ℝ) (q : Space) (k : Fin 3) (x : Space) : pd (unit k) (fun x : Space => exp (-B * ‖x - q‖ ^ 2)) x =
      -2 * B * (x k - q k) * exp (-B * ‖x - q‖ ^ 2) := by
    simp (disch := fun_prop) only [pd_exp, pd_const_mul, pd_norm_sq]
    --> ⊢ rexp (-B * ‖x - q‖ ^ 2) * (-B * (2 * (x.ofLp k - q.ofLp k))) = …
    ring
  have pw (k) (x) : pd (unit k) (wf n A b c) x = dw n A b c k x := by
    unfold wf dw
    --> ⊢ pd (unit k) (fun x => 1 - ∑ i ∈ Finset.range n, A i * rexp (-(2 * b i) * ‖x - c i‖ ^ 2)) x = ∑ i ∈ Finset.range n, 4 * b i * A i * (x.ofLp k - (c i).ofLp k) * rexp (-(2 * b i) * ‖x - c i‖ ^ 2)
    simp (disch := fun_prop) only [pd_sub, pd_const, pd_sum, pd_const_mul, pe]
    --> ⊢ 0 - ∑ x_1 ∈ Finset.range n, A x_1 * (-2 * (2 * b x_1) * (x.ofLp k - (c x_1).ofLp k) * rexp (-(2 * b x_1) * ‖x - c x_1‖ ^ 2)) = ∑ x_1 ∈ Finset.range n, 4 * b x_1 * A x_1 * (x.ofLp k - (c x_1).ofLp k) * rexp (-(2 * b x_1) * ‖x - c x_1‖ ^ 2)
    rw [zero_sub, ← Finset.sum_neg_distrib]
    --> ⊢ ∑ x_1 ∈ Finset.range n, -(A x_1 * …) = …
    exact Finset.sum_congr rfl fun i _ => by ring
  have pg (k) (x) : pd (unit k) (gf m f a p k) x = dg m f a p k x := by
    unfold gf dg
    --> ⊢ pd (unit k) (fun x => ∑ j ∈ Finset.range m, f j * (x.ofLp k - (p j).ofLp k) * rexp (-a j * ‖x - p j‖ ^ 2)) x = ∑ j ∈ Finset.range m, f j * (1 - 2 * a j * (x.ofLp k - (p j).ofLp k) ^ 2) * rexp (-a j * ‖x - p j‖ ^ 2)
    simp (disch := fun_prop) only [pd_sum]
    --> ⊢ ∑ i ∈ Finset.range m, pd (unit k) (fun y => f i * (y.ofLp k - (p i).ofLp k) * rexp (-a i * ‖y - p i‖ ^ 2)) x = ∑ x_1 ∈ Finset.range m, f x_1 * (1 - 2 * a x_1 * (x.ofLp k - (p x_1).ofLp k) ^ 2) * rexp (-a x_1 * ‖x - p x_1‖ ^ 2)
    refine Finset.sum_congr rfl fun i _ => ?_
    --> i : ℕ;  x✝ : i ∈ Finset.range m
    --> ⊢ … = f i * (1 - 2 * a i * (x.ofLp k - (p i).ofLp k) ^ 2) * rexp (-a i * ‖x - p i‖ ^ 2)
    rw [pd_mul (by fun_prop) (by fun_prop), pe]
    --> ⊢ pd (unit k) (fun y => f i * (y.ofLp k - (p i).ofLp k)) x * rexp (-a i * ‖x - p i‖ ^ 2) + f i * (x.ofLp k - (p i).ofLp k) * (-2 * a i * (x.ofLp k - (p i).ofLp k) * rexp (-a i * ‖x - p i‖ ^ 2)) = …
    simp (disch := fun_prop) only [pd_const_mul, pd_sub, pd_const, pd_coord]
    --> ⊢ f i * ((if True then 1 else 0) - 0) * rexp (-a i * ‖x - p i‖ ^ 2) + … = …
    simp [unit]
    --> ⊢ f i * rexp (-(a i * ‖x - p i‖ ^ 2)) + -(f i * (x.ofLp k - (p i).ofLp k) * (2 * a i * (x.ofLp k - (p i).ofLp k) * rexp (-(a i * ‖x - p i‖ ^ 2)))) = … * rexp (-(a i * ‖x - p i‖ ^ 2))
    ring
  have wg : Weight (gain n m A b f a c p) := by
    refine Weight.sum _ fun k _ => Tempered.weight ?_
    --> k : Fin 3;  x✝ : k ∈ Finset.univ
    --> ⊢ Tempered fun x => dw n A b c k x * gf m f a p k x + wf n A b c x * dg m f a p k x - wf n A b c x * gf m f a p k x ^ 2
    exact (((tdw k).mul (tg k)).add (tw.mul (tdg k))).sub (tw.mul ((tg k).pow 2))
  have B := barta (e := fun k : Fin 3 => unit k) (w := fun _ => wf n A b c) (V := gain n m A b f a c p)
    (F := fun k x => wf n A b c x * gf m f a p k x)
    (F' := fun k => pd (unit k) fun x => wf n A b c x * gf m f a p k x) hu
    (fun k => (tw.mul (tg k)).weakDeriv _) (fun _ => tw.weight) wg (by
      --> ⊢ ∀ᵐ (x : Space), (∀ (k : Fin 3), 0 ≤ wf n A b c x ∧ (wf n A b c x = 0 → wf n A b c x * gf m f a p k x = 0)) ∧ gain n m A b f a c p x ≤ ∑ k, (pd (unit k) (fun x => wf n A b c x * gf m f a p k x) x - (wf n A b c x * gf m f a p k x) ^ 2 / wf n A b c x)
      refine .of_forall fun x => ⟨fun k => ⟨(hw x).le, fun h => absurd h (hw x).ne'⟩, ?_⟩
      --> x : Space
      --> ⊢ gain n m A b f a c p x ≤ ∑ k, (pd (unit k) (fun x => wf n A b c x * gf m f a p k x) x - (wf n A b c x * gf m f a p k x) ^ 2 / wf n A b c x)
      refine Finset.sum_le_sum fun k _ => le_of_eq ?_
      --> k : Fin 3;  x✝ : k ∈ Finset.univ
      --> ⊢ dw n A b c k x * gf m f a p k x + wf n A b c x * dg m f a p k x - wf n A b c x * gf m f a p k x ^ 2 = … - …
      rw [pd_mul (sw.differentiable (by simp) x) ((sg k).differentiable (by simp) x), pw, pg]
      --> ⊢ … = dw n A b c k x * gf m f a p k x + wf n A b c x * dg m f a p k x - …
      have := (hw x).ne'
      --> this : wf n A b c x ≠ 0
      field_simp)
  --> B : ∫ (x : Space), gain n m A b f a c p x * u x ^ 2 ≤ ∫ (x : Space), ∑ k, wf n A b c x * pd (unit k) u x ^ 2
  have C := Finset.sum_le_sum fun i hi => col (hZ i (Finset.mem_range.1 hi)) (hA i (Finset.mem_range.1 hi)) (b := b i) (c i) hu
  --> C : ∑ i ∈ Finset.range n, ((∫ (x : Space), A i * rexp (-(2 * b i) * ‖x - c i‖ ^ 2) * (Z i / ‖x - c i‖ - Z i ^ 2 / 8 + (2 * b i ^ 2 * ‖x - c i‖ ^ 2 - 3 * b i)) * u x ^ 2) - 3 * Z i ^ 5 / (8 * π) * (∫ (x : Space), rexp (-Z i * ‖x - c i‖) * chi (A i) (b i) (c i) x * u x) ^ 2) ≤ ∑ i ∈ Finset.range n, (∫ (x : Space), A i * rexp (-(2 * b i) * ‖x - c i‖ ^ 2) * gradSq u x) / 2
  have iu : Integrable fun x => u x ^ 2 := (hu.pow 2).integrable
  have iv : Integrable fun x => v x * u x ^ 2 := (hv.mul_rapid (hu.pow 2).rapid).integrable
  have ig : Integrable fun x => gain n m A b f a c p x * u x ^ 2 := (wg.mul_rapid (hu.pow 2).rapid).integrable
  have wgap (i) (hi : i ∈ Finset.range n) : Weight fun x : Space => A i * exp (-(2 * b i) * ‖x - c i‖ ^ 2) *
      (Z i / ‖x - c i‖ - Z i ^ 2 / 8 + (2 * b i ^ 2 * ‖x - c i‖ ^ 2 - 3 * b i)) := by
    have h1 : Slow fun x : Space => A i * exp (-(2 * b i) * ‖x - c i‖ ^ 2) := ((E i hi).tempered.slow).const_mul _
    have h2 : Weight fun x : Space => Z i / ‖x - c i‖ - Z i ^ 2 / 8 + (2 * b i ^ 2 * ‖x - c i‖ ^ 2 - 3 * b i) := by
      fun_prop
    simpa only [mul_comm] using h2.mul_slow h1
  have igap (i) (hi : i ∈ Finset.range n) := ((wgap i hi).mul_rapid (hu.pow 2).rapid).integrable
  --> igap : ∀ i ∈ Finset.range n, Integrable (fun x => A i * rexp (-(2 * b i) * ‖x - c i‖ ^ 2) * (Z i / ‖x - c i‖ - Z i ^ 2 / 8 + (2 * b i ^ 2 * ‖x - c i‖ ^ 2 - 3 * b i)) * u x ^ 2) volume
  have gs : Test (gradSq u) := by unfold gradSq; /-> ⊢ Test fun x => ∑ k, pd (unit k) u x ^ 2 -/ exact Test.sum _ fun k _ => (hu.pd _).pow 2
  have igs : Integrable (gradSq u) := gs.integrable
  have igw (i) (hi : i ∈ Finset.range n) : Integrable fun x => A i * exp (-(2 * b i) * ‖x - c i‖ ^ 2) * gradSq u x :=
    (gs.smooth_mul (g := fun x => A i * exp (-(2 * b i) * ‖x - c i‖ ^ 2)) (by fun_prop)).integrable
  have igW : Integrable fun x => wf n A b c x * gradSq u x := (gs.smooth_mul sw).integrable
  have split : ∫ x, gradSq u x = (∫ x, wf n A b c x * gradSq u x) +
      ∑ i ∈ Finset.range n, ∫ x, A i * exp (-(2 * b i) * ‖x - c i‖ ^ 2) * gradSq u x := by
    rw [← integral_finsetSum _ igw, ← integral_add igW (integrable_finsetSum _ igw)]
    --> ⊢ ∫ (x : Space), gradSq u x = ∫ (a : Space), wf n A b c a * gradSq u a + ∑ i ∈ Finset.range n, A i * rexp (-(2 * b i) * ‖a - c i‖ ^ 2) * gradSq u a
    congr 1; funext x
    --> x : Space
    --> ⊢ gradSq u x = wf n A b c x * gradSq u x + ∑ i ∈ Finset.range n, A i * rexp (-(2 * b i) * ‖x - c i‖ ^ 2) * gradSq u x
    rw [← Finset.sum_mul, wf]; /-> ⊢ gradSq u x = (1 - ∑ i ∈ Finset.range n, …) * gradSq u x + (∑ i ∈ Finset.range n, A i * rexp (-(2 * b i) * ‖x - c i‖ ^ 2)) * gradSq u x -/ ring
  have B' : ∫ x, gain n m A b f a c p x * u x ^ 2 ≤ ∫ x, wf n A b c x * gradSq u x := by
    refine B.trans_eq ?_
    --> ⊢ ∫ (x : Space), ∑ k, wf n A b c x * pd (unit k) u x ^ 2 = ∫ (x : Space), wf n A b c x * gradSq u x
    congr 1; funext x
    --> x : Space  ⊢ ∑ k, wf n A b c x * pd (unit k) u x ^ 2 = wf n A b c x * gradSq u x
    rw [gradSq, Finset.mul_sum]
  have tot : e * ∫ x, u x ^ 2 ≤ (∫ x, v x * u x ^ 2) + (∑ i ∈ Finset.range n, ∫ x, A i * exp (-(2 * b i) * ‖x - c i‖ ^ 2) *
      (Z i / ‖x - c i‖ - Z i ^ 2 / 8 + (2 * b i ^ 2 * ‖x - c i‖ ^ 2 - 3 * b i)) * u x ^ 2) +
      (∫ x, gain n m A b f a c p x * u x ^ 2) / 2 := by
    have is := integrable_finsetSum _ igap
    --> is : Integrable (fun a => ∑ i ∈ Finset.range n, A i * rexp (-(2 * b i) * ‖a - c i‖ ^ 2) * (Z i / ‖a - c i‖ - Z i ^ 2 / 8 + (2 * b i ^ 2 * ‖a - c i‖ ^ 2 - 3 * b i)) * u a ^ 2) volume
    have ivs : Integrable fun x => v x * u x ^ 2 + ∑ i ∈ Finset.range n, A i * exp (-(2 * b i) * ‖x - c i‖ ^ 2) *
      (Z i / ‖x - c i‖ - Z i ^ 2 / 8 + (2 * b i ^ 2 * ‖x - c i‖ ^ 2 - 3 * b i)) * u x ^ 2 := iv.add is
    rw [← integral_finsetSum _ igap, ← integral_div, ← integral_const_mul,
      ← integral_add iv is, ← integral_add ivs (ig.div_const _)]
    --> ⊢ ∫ (a : Space), e * u a ^ 2 ≤ ∫ (a_1 : Space), v a_1 * u a_1 ^ 2 + ∑ i ∈ Finset.range n, A i * rexp (-(2 * b i) * ‖a_1 - c i‖ ^ 2) * (Z i / ‖a_1 - c i‖ - Z i ^ 2 / 8 + (2 * b i ^ 2 * ‖a_1 - c i‖ ^ 2 - 3 * b i)) * u a_1 ^ 2 + gain n m A b f a c p a_1 * u a_1 ^ 2 / 2
    refine integral_mono_ae (iu.const_mul _) (ivs.add (ig.div_const _)) ?_
    --> ⊢ (fun a => e * u a ^ 2) ≤ᵐ[volume] fun a_1 => …
    filter_upwards [h] with x hx
    --> x : Space;  hx : e ≤ v x + gaps n A b c Z x + gain n m A b f a c p x / 2
    --> ⊢ e * u x ^ 2 ≤ v x * u x ^ 2 + ∑ i ∈ Finset.range n, A i * rexp (-(2 * b i) * ‖x - c i‖ ^ 2) * (Z i / ‖x - c i‖ - Z i ^ 2 / 8 + (2 * b i ^ 2 * ‖x - c i‖ ^ 2 - 3 * b i)) * u x ^ 2 + gain n m A b f a c p x * u x ^ 2 / 2
    have := mul_le_mul_of_nonneg_right hx (sq_nonneg (u x))
    --> this : e * u x ^ 2 ≤ (v x + gaps n A b c Z x + gain n m A b f a c p x / 2) * u x ^ 2
    refine this.trans_eq ?_
    --> ⊢ (v x + gaps n A b c Z x + gain n m A b f a c p x / 2) * u x ^ 2 = …
    simp only [gaps, Finset.sum_mul, add_mul]
    --> ⊢ … + gain n m A b f a c p x / 2 * u x ^ 2 = v x * u x ^ 2 + ∑ i ∈ Finset.range n, A i * rexp (-(2 * b i) * ‖x - c i‖ ^ 2) * (Z i / ‖x - c i‖ - Z i ^ 2 / 8 + (2 * b i ^ 2 * ‖x - c i‖ ^ 2 - 3 * b i)) * u x ^ 2 + …
    ring
  rw [form₁_self hv hu.trial, split]
  --> ⊢ e * ∫ (x : Space), u x ^ 2 ≤ (((∫ (x : Space), wf n A b c x * gradSq u x) + ∑ i ∈ Finset.range n, ∫ (x : Space), A i * rexp (-(2 * b i) * ‖x - c i‖ ^ 2) * gradSq u x) / 2 + ∫ (x : Space), v x * u x ^ 2) + …
  rw [Finset.sum_sub_distrib, ← Finset.sum_div] at C
  --> C : (∑ x ∈ Finset.range n, ∫ (x_1 : Space), A x * rexp (-(2 * b x) * ‖x_1 - c x‖ ^ 2) * (Z x / ‖x_1 - c x‖ - Z x ^ 2 / 8 + (2 * b x ^ 2 * ‖x_1 - c x‖ ^ 2 - 3 * b x)) * u x_1 ^ 2) - ∑ x ∈ Finset.range n, 3 * Z x ^ 5 / (8 * π) * (∫ (x_1 : Space), rexp (-Z x * ‖x_1 - c x‖) * chi (A x) (b x) (c x) x_1 * u x_1) ^ 2 ≤ (∑ i ∈ Finset.range n, ∫ (x : Space), …) / 2
  linarith

theorem integral_exp_norm {k : ℝ} (hk : 0 < k) (c : Space) : ∫ x : Space, exp (-k * ‖x - c‖) = 8 * π / k ^ 3 := by
  have h := hydrogenState_orthonormal (Z := k / 2) (by positivity) (n := 1) (p := (0, 0, 0)) (q := (0, 0, 0))
    (by simp [hydrogenShells]) (by simp [hydrogenShells])
  --> h : ∫ (x : Space), hydrogenState (k / 2) (0, 0, 0) x * hydrogenState (k / 2) (0, 0, 0) x = if (0, 0, 0) = (0, 0, 0) then 1 else 0
  have h0 : 0 < k / 2 := by positivity
  simp only [hydrogenState_zero h0, if_true] at h
  --> h : ∫ (x : Space), √((k / 2) ^ 3 / π) * rexp (-(k / 2) * ‖x‖) * (√((k / 2) ^ 3 / π) * rexp (-(k / 2) * ‖x‖)) = 1
  rw [integral_sub_right_eq_self (fun x : Space => exp (-k * ‖x‖)) c]
  --> ⊢ ∫ (x : Space), rexp (-k * ‖x‖) ∂volume = 8 * π / k ^ 3
  have e (x : Space) : √((k / 2) ^ 3 / π) * exp (-(k / 2) * ‖x‖) * (√((k / 2) ^ 3 / π) * exp (-(k / 2) * ‖x‖)) =
      k ^ 3 / (8 * π) * exp (-k * ‖x‖) := by
    rw [mul_mul_mul_comm, mul_self_sqrt (by positivity), ← exp_add]
    --> ⊢ (k / 2) ^ 3 / π * rexp (-(k / 2) * ‖x‖ + -(k / 2) * ‖x‖) = k ^ 3 / (8 * π) * rexp (-k * ‖x‖)
    congr 1
    --> ⊢ (k / 2) ^ 3 / π = k ^ 3 / (8 * π)
    · ring
    --> ⊢ rexp (-(k / 2) * ‖x‖ + -(k / 2) * ‖x‖) = rexp (-k * ‖x‖)
    · congr 1; /-> ⊢ -(k / 2) * ‖x‖ + -(k / 2) * ‖x‖ = -k * ‖x‖ -/ ring
  simp only [e, integral_const_mul] at h
  --> h : k ^ 3 / (8 * π) * ∫ (a : Space), rexp (-k * ‖a‖) = 1
  field_simp at h ⊢
  --> h : k ^ 3 * ∫ (a : Space), rexp (-(k * ‖a‖)) = 8 * π
  --> ⊢ k ^ 3 * ∫ (a : Space), rexp (-(k * ‖a‖)) = 8 * π
  linarith

theorem moment {k : ℝ} (hk : 0 < k) (n : ℕ) (c : Space) :
    Integrable (fun x : Space => ‖x - c‖ ^ n * exp (-k * ‖x - c‖)) ∧
    ∫ x : Space, ‖x - c‖ ^ n * exp (-k * ‖x - c‖) = 4 * π * (n + 2).factorial / k ^ (n + 3) := by
  have t : Trial fun x : Space => ‖x - c‖ ^ n * exp (-k * ‖x - c‖) := by fun_prop (disch := positivity)
  refine ⟨t.rapid.integrable, ?_⟩
  --> ⊢ ∫ (x : Space), ‖x - c‖ ^ n * rexp (-k * ‖x - c‖) = 4 * π * ↑(n + 2).factorial / k ^ (n + 3)
  have line (m : ℕ) {k : ℝ} (hk : 0 < k) : ∫ y in Set.Ioi (0 : ℝ), y ^ m * exp (-k * y) = m.factorial / k ^ (m + 1) := by
    have := Real.integral_rpow_mul_exp_neg_mul_Ioi (a := m + 1) (r := k) (by positivity) hk
    --> this : ∫ (t : ℝ) in Set.Ioi 0, t ^ (↑m + 1 - 1) * rexp (-(k * t)) = (1 / k) ^ (↑m + 1) * Gamma (↑m + 1)
    rw [Real.Gamma_nat_eq_factorial, ← Nat.cast_succ, rpow_natCast] at this
    --> this : ∫ (t : ℝ) in Set.Ioi 0, t ^ (↑m.succ - 1) * rexp (-(k * t)) = (1 / k) ^ m.succ * ↑m.factorial
    rw [one_div, inv_pow, ← div_eq_inv_mul] at this
    --> this : ∫ (t : ℝ) in Set.Ioi 0, t ^ (↑m.succ - 1) * rexp (-(k * t)) = ↑m.factorial / k ^ m.succ
    rw [← this]
    --> ⊢ ∫ (y : ℝ) in Set.Ioi 0, y ^ m * rexp (-k * y) = ∫ (t : ℝ) in Set.Ioi 0, t ^ (↑m.succ - 1) * rexp (-(k * t))
    refine setIntegral_congr_fun measurableSet_Ioi fun y _ => ?_
    --> y : ℝ;  x✝ : y ∈ Set.Ioi 0  ⊢ y ^ m * rexp (-k * y) = y ^ (↑m.succ - 1) * rexp (-(k * y))
    simp only [Nat.cast_succ, add_sub_cancel_right, rpow_natCast, neg_mul]
  have polar (f : ℝ → ℝ) := integral_fun_norm_addHaar (volume : Measure Space) f
  --> polar : ∀ (f : ℝ → ℝ), ∫ (x : Space), f ‖x‖ = Module.finrank ℝ Space • volume.real (Metric.ball 0 1) • ∫ (y : ℝ) in Set.Ioi 0, y ^ (Module.finrank ℝ Space - 1) • f y
  have d : Module.finrank ℝ Space = 3 := by simp
  simp only [d, nsmul_eq_mul, smul_eq_mul] at polar
  --> polar : ∀ (f : ℝ → ℝ), ∫ (x : Space), f ‖x‖ = ↑3 * (volume.real (Metric.ball 0 1) * ∫ (y : ℝ) in Set.Ioi 0, y ^ (3 - 1) * f y)
  have one := polar fun r => exp (-1 * r)
  --> one : ∫ (x : Space), rexp (-1 * ‖x‖) = ↑3 * (volume.real (Metric.ball 0 1) * ∫ (y : ℝ) in Set.Ioi 0, y ^ (3 - 1) * rexp (-1 * y))
  have h1 := integral_exp_norm one_pos (0 : Space)
  --> h1 : ∫ (x : Space), rexp (-1 * ‖x - 0‖) = 8 * π / 1 ^ 3
  simp only [sub_zero] at h1
  --> h1 : ∫ (x : Space), rexp (-1 * ‖x‖) = 8 * π / 1 ^ 3
  rw [h1, line 2 one_pos] at one
  --> one : 8 * π / 1 ^ 3 = ↑3 * (volume.real (Metric.ball 0 1) * (↑(Nat.factorial 2) / 1 ^ (2 + 1)))
  rw [integral_sub_right_eq_self (fun x : Space => ‖x‖ ^ n * exp (-k * ‖x‖)) c, polar fun r => r ^ n * exp (-k * r)]
  --> ⊢ ↑3 * (volume.real (Metric.ball 0 1) * ∫ (y : ℝ) in Set.Ioi 0, y ^ (3 - 1) * (y ^ n * rexp (-k * y))) = …
  simp only [← mul_assoc, ← pow_add, show 3 - 1 + n = n + 2 by omega]
  --> ⊢ ↑3 * volume.real (Metric.ball 0 1) * ∫ (y : ℝ) in Set.Ioi 0, y ^ (n + 2) * rexp (-k * y) = …
  rw [line (n + 2) hk]
  --> ⊢ ↑3 * volume.real (Metric.ball 0 1) * (↑(n + 2).factorial / k ^ (n + 2 + 1)) = …
  norm_num at one ⊢
  --> one : 8 * π = 3 * (volume.real (Metric.ball 0 1) * 2)  ⊢ 3 * volume.real (Metric.ball 0 1) * … = …
  rw [← mul_assoc] at one
  --> one : 8 * π = 3 * volume.real (Metric.ball 0 1) * 2
  rw [show (3 : ℝ) * (volume : Measure Space).real (Metric.ball 0 1) = 4 * π by linarith]
  --> ⊢ 4 * π * (↑(n + 2).factorial / k ^ (n + 2 + 1)) = 4 * π * ↑(n + 2).factorial / k ^ (n + 3)
  ring

theorem exp_le_quadratic {t : ℝ} (ht : 0 ≤ t) : exp (-t) ≤ 1 - t + t ^ 2 / 2 := by
  have h := quadratic_le_exp_of_nonneg ht
  rw [exp_neg, inv_le_iff_one_le_mul₀ (exp_pos t)]
  have h2 : 0 ≤ 1 - t + t ^ 2 / 2 := by nlinarith [sq_nonneg (t - 1)]
  nlinarith [mul_le_mul_of_nonneg_left h h2, sq_nonneg (t ^ 2)]

/-- The norm of the core function, with B = 2 b and k = 2 Z. -/
theorem norm_le {Z A b : ℝ} (hZ : 0 < Z) (hA : 0 ≤ A) (hb : 0 < b) (c : Space) :
    ∫ x : Space, (exp (-Z * ‖x - c‖) * chi A b c x) ^ 2 ≤
      A * (4 * π * (2 / (2 * Z) ^ 3 - 2 * b * 24 / (2 * Z) ^ 5 + (2 * b) ^ 2 / 2 * 720 / (2 * Z) ^ 7
        - (2 * b) ^ 3 / 8 * 40320 / (2 * Z) ^ 9 + (2 * b) ^ 4 / 64 * 3628800 / (2 * Z) ^ 11)) := by
  have hk : 0 < 2 * Z := by positivity
  obtain ⟨i0, m0⟩ := moment hk 0 c
  --> i0 : Integrable (fun x => ‖x - c‖ ^ 0 * rexp (-(2 * Z) * ‖x - c‖)) volume
  --> m0 : ∫ (x : Space), ‖x - c‖ ^ 0 * rexp (-(2 * Z) * ‖x - c‖) = 4 * π * ↑(0 + 2).factorial / (2 * Z) ^ (0 + 3)
  obtain ⟨i2, m2⟩ := moment hk 2 c
  --> i2 : Integrable (fun x => ‖x - c‖ ^ 2 * rexp (-(2 * Z) * ‖x - c‖)) volume
  --> m2 : ∫ (x : Space), ‖x - c‖ ^ 2 * rexp (-(2 * Z) * ‖x - c‖) = 4 * π * ↑(2 + 2).factorial / (2 * Z) ^ (2 + 3)
  obtain ⟨i4, m4⟩ := moment hk 4 c
  --> i4 : Integrable (fun x => ‖x - c‖ ^ 4 * rexp (-(2 * Z) * ‖x - c‖)) volume
  --> m4 : ∫ (x : Space), ‖x - c‖ ^ 4 * rexp (-(2 * Z) * ‖x - c‖) = 4 * π * ↑(4 + 2).factorial / (2 * Z) ^ (4 + 3)
  obtain ⟨i6, m6⟩ := moment hk 6 c
  --> i6 : Integrable (fun x => ‖x - c‖ ^ 6 * rexp (-(2 * Z) * ‖x - c‖)) volume
  --> m6 : ∫ (x : Space), ‖x - c‖ ^ 6 * rexp (-(2 * Z) * ‖x - c‖) = 4 * π * ↑(6 + 2).factorial / (2 * Z) ^ (6 + 3)
  obtain ⟨i8, m8⟩ := moment hk 8 c
  --> i8 : Integrable (fun x => ‖x - c‖ ^ 8 * rexp (-(2 * Z) * ‖x - c‖)) volume
  --> m8 : ∫ (x : Space), ‖x - c‖ ^ 8 * rexp (-(2 * Z) * ‖x - c‖) = 4 * π * ↑(8 + 2).factorial / (2 * Z) ^ (8 + 3)
  have j2 := i2.const_mul (-(2 * b))
  --> j2 : Integrable (fun x => -(2 * b) * (‖x - c‖ ^ 2 * rexp (-(2 * Z) * ‖x - c‖))) volume
  have j4 := i4.const_mul ((2 * b) ^ 2 / 2)
  --> j4 : Integrable (fun x => (2 * b) ^ 2 / 2 * (‖x - c‖ ^ 4 * rexp (-(2 * Z) * ‖x - c‖))) volume
  have j6 := i6.const_mul (-((2 * b) ^ 3 / 8))
  --> j6 : Integrable (fun x => -((2 * b) ^ 3 / 8) * (‖x - c‖ ^ 6 * rexp (-(2 * Z) * ‖x - c‖))) volume
  have j8 := i8.const_mul ((2 * b) ^ 4 / 64)
  --> j8 : Integrable (fun x => (2 * b) ^ 4 / 64 * (‖x - c‖ ^ 8 * rexp (-(2 * Z) * ‖x - c‖))) volume
  have J := ((((i0.add j2).add j4).add j6).add j8).const_mul A
  --> J : Integrable (fun x => A * (((((fun x => ‖x - c‖ ^ 0 * rexp (-(2 * Z) * ‖x - c‖)) + fun x => -(2 * b) * (‖x - c‖ ^ 2 * rexp (-(2 * Z) * ‖x - c‖))) + fun x => (2 * b) ^ 2 / 2 * (‖x - c‖ ^ 4 * rexp (-(2 * Z) * ‖x - c‖))) + fun x => -((2 * b) ^ 3 / 8) * (‖x - c‖ ^ 6 * rexp (-(2 * Z) * ‖x - c‖))) + fun x => (2 * b) ^ 4 / 64 * (‖x - c‖ ^ 8 * rexp (-(2 * Z) * ‖x - c‖))) x) volume
  refine (integral_mono_of_nonneg (.of_forall fun x => sq_nonneg _) J (.of_forall fun x => ?_)).trans_eq ?_
  --> x : Space
  --> ⊢ … ≤ (fun x => A * (((((fun x => ‖x - c‖ ^ 0 * rexp (-(2 * Z) * ‖x - c‖)) + fun x => -(2 * b) * (‖x - c‖ ^ 2 * rexp (-(2 * Z) * ‖x - c‖))) + fun x => (2 * b) ^ 2 / 2 * (‖x - c‖ ^ 4 * rexp (-(2 * Z) * ‖x - c‖))) + fun x => -((2 * b) ^ 3 / 8) * (‖x - c‖ ^ 6 * rexp (-(2 * Z) * ‖x - c‖))) + fun x => (2 * b) ^ 4 / 64 * (‖x - c‖ ^ 8 * rexp (-(2 * Z) * ‖x - c‖))) x) x
  · simp only [chi, Pi.add_apply]
    --> ⊢ (rexp (-Z * ‖x - c‖) * (√A * rexp (-b * ‖x - c‖ ^ 2))) ^ 2 ≤ A * (… + … + … + … + …)
    have e1 : exp (-Z * ‖x - c‖) ^ 2 = exp (-(2 * Z) * ‖x - c‖) := by rw [← exp_nat_mul]; congr 1; push_cast; /-> ⊢ 2 * (-Z * ‖x - c‖) = -(2 * Z) * ‖x - c‖ -/ ring
    have q := exp_le_quadratic (t := b * ‖x - c‖ ^ 2) (by positivity)
    --> q : rexp (-(b * ‖x - c‖ ^ 2)) ≤ 1 - b * ‖x - c‖ ^ 2 + (b * ‖x - c‖ ^ 2) ^ 2 / 2
    have q2 := pow_le_pow_left₀ (exp_pos _).le q 2
    --> q2 : rexp (-(b * ‖x - c‖ ^ 2)) ^ 2 ≤ (1 - b * ‖x - c‖ ^ 2 + (b * ‖x - c‖ ^ 2) ^ 2 / 2) ^ 2
    rw [mul_pow, mul_pow, sq_sqrt hA, e1, neg_mul b]
    --> ⊢ rexp (-(2 * Z) * ‖x - c‖) * (A * rexp (-(b * ‖x - c‖ ^ 2)) ^ 2) ≤ …
    have := mul_le_mul_of_nonneg_left q2 (mul_nonneg hA (exp_pos (-(2 * Z) * ‖x - c‖)).le)
    --> this : A * rexp (-(2 * Z) * ‖x - c‖) * rexp (-(b * ‖x - c‖ ^ 2)) ^ 2 ≤ A * rexp (-(2 * Z) * ‖x - c‖) * (1 - b * ‖x - c‖ ^ 2 + (b * ‖x - c‖ ^ 2) ^ 2 / 2) ^ 2
    refine (le_of_eq (by ring)).trans (this.trans_eq (by ring))
  --> ⊢ ∫ (a : Space), A * (((((fun x => ‖x - c‖ ^ 0 * rexp (-(2 * Z) * ‖x - c‖)) + fun x => -(2 * b) * (‖x - c‖ ^ 2 * rexp (-(2 * Z) * ‖x - c‖))) + fun x => (2 * b) ^ 2 / 2 * (‖x - c‖ ^ 4 * rexp (-(2 * Z) * ‖x - c‖))) + fun x => -((2 * b) ^ 3 / 8) * (‖x - c‖ ^ 6 * rexp (-(2 * Z) * ‖x - c‖))) + fun x => (2 * b) ^ 4 / 64 * (‖x - c‖ ^ 8 * rexp (-(2 * Z) * ‖x - c‖))) a = …
  · rw [integral_const_mul]
    --> ⊢ A * ∫ (a : Space), … = …
    rw [integral_add' (((i0.add j2).add j4).add j6) j8, integral_add' ((i0.add j2).add j4) j6, integral_add' (i0.add j2) j4,
      integral_add' i0 j2]
    --> ⊢ A * (((((∫ (a : Space), ‖a - c‖ ^ 0 * rexp (-(2 * Z) * ‖a - c‖)) + ∫ (a : Space), -(2 * b) * (‖a - c‖ ^ 2 * rexp (-(2 * Z) * ‖a - c‖))) + ∫ (a : Space), (2 * b) ^ 2 / 2 * (‖a - c‖ ^ 4 * rexp (-(2 * Z) * ‖a - c‖))) + ∫ (a : Space), -((2 * b) ^ 3 / 8) * (‖a - c‖ ^ 6 * rexp (-(2 * Z) * ‖a - c‖))) + ∫ (a : Space), (2 * b) ^ 4 / 64 * (‖a - c‖ ^ 8 * rexp (-(2 * Z) * ‖a - c‖))) = …
    simp only [integral_const_mul, m0, m2, m4, m6, m8]
    --> ⊢ A * (4 * π * ↑(0 + 2).factorial / (2 * Z) ^ (0 + 3) + -(2 * b) * (4 * π * ↑(2 + 2).factorial / (2 * Z) ^ (2 + 3)) + (2 * b) ^ 2 / 2 * (4 * π * ↑(4 + 2).factorial / (2 * Z) ^ (4 + 3)) + -((2 * b) ^ 3 / 8) * (4 * π * ↑(6 + 2).factorial / (2 * Z) ^ (6 + 3)) + (2 * b) ^ 4 / 64 * (4 * π * ↑(8 + 2).factorial / (2 * Z) ^ (8 + 3))) = …
    norm_num [Nat.factorial]
    --> ⊢ 4 * π * 2 / (2 * Z) ^ 3 + -(2 * b * (4 * π * 24 / (2 * Z) ^ 5)) + (2 * b) ^ 2 / 2 * (4 * π * 720 / (2 * Z) ^ 7) + -((2 * b) ^ 3 / 8 * (4 * π * 40320 / (2 * Z) ^ 9)) + (2 * b) ^ 4 / 64 * (4 * π * 3628800 / (2 * Z) ^ 11) = 4 * π * … ∨ A = 0
    left
    --> ⊢ 4 * π * 2 / (2 * Z) ^ 3 + -(2 * b * (4 * π * 24 / (2 * Z) ^ 5)) + (2 * b) ^ 2 / 2 * (4 * π * 720 / (2 * Z) ^ 7) + -((2 * b) ^ 3 / 8 * (4 * π * 40320 / (2 * Z) ^ 9)) + (2 * b) ^ 4 / 64 * (4 * π * 3628800 / (2 * Z) ^ 11) = 4 * π * (2 / (2 * Z) ^ 3 - 2 * b * 24 / (2 * Z) ^ 5 + (2 * b) ^ 2 / 2 * 720 / (2 * Z) ^ 7 - (2 * b) ^ 3 / 8 * 40320 / (2 * Z) ^ 9 + (2 * b) ^ 4 / 64 * 3628800 / (2 * Z) ^ 11)
    ring
end LB
end

-- Module Cell
def Cell.Facts : Prop :=
  (∀ «d» : ℕ, «d» < (2 : ℕ) → (((0 : ℝ) < (Numerics.«cEta» «d»)) ∧ (((0 : ℝ) < (Numerics.«cTau» «d»)) ∧ (((0 : ℝ) < (Numerics.«cKappa» «d»)) ∧ (((0 : ℝ) < (Numerics.«cAnti» «d»)) ∧ (((0 : ℝ) < (Numerics.«cOmega» «d»)) ∧ (((0 : ℝ) < ((1 : ℝ) - ((Numerics.«cEta» «d») * … (the rest restates the numerics in Lean)
section
open QM Real Numerics
namespace LB

/-- A point on the axis. -/
noncomputable def ax (q : ℝ) : Space := !₂[0, 0, q]

theorem sq_ax (x : Space) (q : ℝ) : ‖x - ax q‖ ^ 2 = x 0 ^ 2 + x 1 ^ 2 + (x 2 - q) ^ 2 := by
  simp [EuclideanSpace.real_norm_sq_eq, Fin.sum_univ_three, ax]

/-- The potential that an electron feels, for unit kinetic energy. -/
noncomputable def pot (d : ℕ) (x : Space) : ℝ :=
  -(∑ i ∈ Finset.range 3, cCharge d i / ‖x - ax (cZ d i)‖) + cAnti d / ‖x - ax (cOld d)‖ +
    cKappa d * (∑ k ∈ Finset.range cK, cQ d k * softCoulomb (1 / √(cOmega d + cV d k)) ‖x - ax (cR d k)‖ -
      1 / √(2 * π * cOmega d))

theorem lo4_le {a b c d x y : ℝ} (hx : a ≤ x ∧ x ≤ b) (hy : c ≤ y ∧ y ≤ d) : lo4 a b c d ≤ x * y := by
  unfold lo4
  --> ⊢ min (min (a * c) (a * d)) (min (b * c) (b * d)) ≤ x * y
  obtain ⟨h1, h2⟩ := hx
  --> h1 : a ≤ x;  h2 : x ≤ b
  obtain ⟨h3, h4⟩ := hy
  --> h3 : c ≤ y;  h4 : y ≤ d
  simp only [min_le_iff]
  --> ⊢ (a * c ≤ x * y ∨ a * d ≤ x * y) ∨ b * c ≤ x * y ∨ b * d ≤ x * y
  by_contra! h
  --> h : (x * y < a * c ∧ x * y < a * d) ∧ x * y < b * c ∧ x * y < b * d  ⊢ False
  obtain ⟨⟨h5, h6⟩, h7, h8⟩ := h
  --> h5 : x * y < a * c;  h6 : x * y < a * d;  h7 : x * y < b * c;  h8 : x * y < b * d
  rcases le_total 0 y with hy | hy
  --> hy : 0 ≤ y
  · have : a * y ≤ x * y := mul_le_mul_of_nonneg_right h1 hy
    rcases le_total 0 a with ha | ha
    --> ha : 0 ≤ a
    · linarith [mul_le_mul_of_nonneg_left h3 ha]
    --> ha : a ≤ 0
    · linarith [mul_le_mul_of_nonpos_left h4 ha]
  --> hy : y ≤ 0
  · have : b * y ≤ x * y := mul_le_mul_of_nonpos_right h2 hy
    rcases le_total 0 b with ha | ha
    --> ha : 0 ≤ b
    · linarith [mul_le_mul_of_nonneg_left h3 ha]
    --> ha : b ≤ 0
    · linarith [mul_le_mul_of_nonpos_left h4 ha]

theorem le_hi4 {a b c d x y : ℝ} (hx : a ≤ x ∧ x ≤ b) (hy : c ≤ y ∧ y ≤ d) : x * y ≤ hi4 a b c d := by
  have h := lo4_le (a := -b) (b := -a) (x := -x) ⟨neg_le_neg hx.2, neg_le_neg hx.1⟩ hy
  --> h : lo4 (-b) (-a) c d ≤ -x * y
  unfold lo4 at h
  --> h : min (min (-b * c) (-b * d)) (min (-a * c) (-a * d)) ≤ -x * y
  unfold hi4
  --> ⊢ x * y ≤ max (max (a * c) (a * d)) (max (b * c) (b * d))
  simp only [min_le_iff, neg_mul, neg_le_neg_iff] at h
  --> h : (x * y ≤ b * c ∨ x * y ≤ b * d) ∨ x * y ≤ a * c ∨ x * y ≤ a * d
  simp only [le_max_iff]
  --> ⊢ (x * y ≤ a * c ∨ x * y ≤ a * d) ∨ x * y ≤ b * c ∨ x * y ≤ b * d
  tauto

theorem mem4 {a b c d x y : ℝ} (hx : a ≤ x ∧ x ≤ b) (hy : c ≤ y ∧ y ≤ d) :
    lo4 a b c d ≤ x * y ∧ x * y ≤ hi4 a b c d := ⟨lo4_le hx hy, le_hi4 hx hy⟩

theorem sum_mem {s : Finset ℕ} {f g k : ℕ → ℝ} (h : ∀ i ∈ s, f i ≤ g i ∧ g i ≤ k i) :
    ∑ i ∈ s, f i ≤ ∑ i ∈ s, g i ∧ ∑ i ∈ s, g i ≤ ∑ i ∈ s, k i :=
  ⟨Finset.sum_le_sum fun i hi => (h i hi).1, Finset.sum_le_sum fun i hi => (h i hi).2⟩

structure InCell (r z h : ℝ) (x : Space) : Prop where
  r0 : 0 ≤ r
  h0 : 0 ≤ h
  lo : r ^ 2 ≤ x 0 ^ 2 + x 1 ^ 2
  hi : x 0 ^ 2 + x 1 ^ 2 ≤ (r + h) ^ 2
  left : z ≤ x 2
  right : x 2 ≤ z + h

variable {r z h : ℝ} {x : Space} {d : ℕ}

theorem InCell.mem (c : InCell r z h x) (q : ℝ) : near r z h q ≤ ‖x - ax q‖ ^ 2 ∧ ‖x - ax q‖ ^ 2 ≤ far r z h q := by
  rw [sq_ax]
  --> ⊢ near r z h q ≤ x.ofLp 0 ^ 2 + x.ofLp 1 ^ 2 + (x.ofLp 2 - q) ^ 2 ∧ x.ofLp 0 ^ 2 + x.ofLp 1 ^ 2 + (x.ofLp 2 - q) ^ 2 ≤ far r z h q
  unfold near far
  --> ⊢ r ^ 2 + max 0 (max (z - q) (q - (z + h))) ^ 2 ≤ … ∧ … ≤ (r + h) ^ 2 + max |z - q| |z + h - q| ^ 2
  have h1 := c.left
  --> h1 : z ≤ x.ofLp 2
  have h2 := c.right
  --> h2 : x.ofLp 2 ≤ z + h
  constructor
  --> ⊢ r ^ 2 + max 0 (max (z - q) (q - (z + h))) ^ 2 ≤ x.ofLp 0 ^ 2 + x.ofLp 1 ^ 2 + (x.ofLp 2 - q) ^ 2
  · have : max 0 (max (z - q) (q - (z + h))) ≤ |x 2 - q| := by
      refine max_le (abs_nonneg _) (max_le ?_ ?_)
      --> ⊢ z - q ≤ |x.ofLp 2 - q|
      · exact le_trans (by linarith) (le_abs_self _)
      --> ⊢ q - (z + h) ≤ |x.ofLp 2 - q|
      · exact le_trans (by linarith) (neg_le_abs _)
    have := pow_le_pow_left₀ (le_max_left _ _) this 2
    --> this : max 0 (max (z - q) (q - (z + h))) ^ 2 ≤ |x.ofLp 2 - q| ^ 2
    rw [sq_abs] at this
    --> this : max 0 (max (z - q) (q - (z + h))) ^ 2 ≤ (x.ofLp 2 - q) ^ 2
    linarith [c.lo]
  --> ⊢ x.ofLp 0 ^ 2 + x.ofLp 1 ^ 2 + (x.ofLp 2 - q) ^ 2 ≤ (r + h) ^ 2 + max |z - q| |z + h - q| ^ 2
  · have : |x 2 - q| ≤ max |z - q| |z + h - q| := by
      refine abs_le_max_abs_abs (by linarith) (by linarith)
    have := pow_le_pow_left₀ (abs_nonneg _) this 2
    --> this : |x.ofLp 2 - q| ^ 2 ≤ max |z - q| |z + h - q| ^ 2
    rw [sq_abs] at this
    --> this : (x.ofLp 2 - q) ^ 2 ≤ max |z - q| |z + h - q| ^ 2
    linarith [c.hi]

theorem near_nonneg (r z h q : ℝ) : 0 ≤ near r z h q := by unfold near; /-> ⊢ 0 ≤ r ^ 2 + max 0 (max (z - q) (q - (z + h))) ^ 2 -/ positivity

theorem exp_mem {a s l u : ℝ} (ha : 0 ≤ a) (h : l ≤ s ∧ s ≤ u) : exp (-a * u) ≤ exp (-a * s) ∧ exp (-a * s) ≤ exp (-a * l) := by
  constructor <;> refine exp_le_exp.2 ?_ <;> nlinarith [h.1, h.2]

/-- The first derivative. -/
noncomputable def gap1 (Z N A b r : ℝ) : ℝ :=
  -(Z * (4 * b * exp (-(2 * b) * r ^ 2) - (1 - exp (-(2 * b) * r ^ 2)) / r ^ 2)) +
    A * (exp (-(2 * b) * r ^ 2) * (4 * b ^ 2 * r) - 4 * b * r * exp (-(2 * b) * r ^ 2) * (2 * b ^ 2 * r ^ 2 - 3 * b - N ^ 2 / 8))

noncomputable def gap2 (Z N A b r : ℝ) : ℝ :=
  -(Z * (-(16 * b ^ 2 * r * exp (-(2 * b) * r ^ 2)) - 4 * b * exp (-(2 * b) * r ^ 2) / r + 2 * (1 - exp (-(2 * b) * r ^ 2)) / r ^ 3)) +
    A * exp (-(2 * b) * r ^ 2) * (4 * b ^ 2 - 4 * b * (2 * b ^ 2 * r ^ 2 - 3 * b - N ^ 2 / 8) - 32 * b ^ 3 * r ^ 2 +
      16 * b ^ 2 * r ^ 2 * (2 * b ^ 2 * r ^ 2 - 3 * b - N ^ 2 / 8))

theorem gap_deriv {Z N A b r : ℝ} (hr : 0 < r) :
    HasDerivAt (gapAt Z N A b) (gap1 Z N A b r) r ∧ HasDerivAt (gap1 Z N A b) (gap2 Z N A b r) r := by
  have r0 := hr.ne'
  --> r0 : r ≠ 0
  have E : HasDerivAt (fun r : ℝ => exp (-(2 * b) * r ^ 2)) (exp (-(2 * b) * r ^ 2) * (-(2 * b) * (2 * r))) r := by
    have := ((hasDerivAt_pow 2 r).const_mul (-(2 * b))).exp
    --> this : HasDerivAt (fun x => rexp (-(2 * b) * x ^ 2)) (rexp (-(2 * b) * r ^ 2) * (-(2 * b) * (↑2 * r ^ (2 - 1)))) r
    simpa using this
  have s2 : HasDerivAt (fun r : ℝ => r ^ 2) (2 * r) r := by simpa using hasDerivAt_pow 2 r
  have i := hasDerivAt_id' r
  --> i : HasDerivAt (fun x => x) 1 r
  have P : HasDerivAt (fun r : ℝ => 2 * b ^ 2 * r ^ 2 - 3 * b - N ^ 2 / 8) (2 * b ^ 2 * (2 * r)) r :=
    ((s2.const_mul (2 * b ^ 2)).sub_const _).sub_const _
  constructor
  --> ⊢ HasDerivAt (gapAt Z N A b) (gap1 Z N A b r) r
  · have h := ((((E.const_sub 1).div i r0).const_mul Z).neg).add ((E.const_mul A).mul P)
    refine HasDerivAt.congr_deriv (h.congr_of_eventuallyEq (.of_forall fun x => ?_)) ?_
    --> x : ℝ
    --> ⊢ gapAt Z N A b x = ((-fun y => Z * ((fun x => 1 - rexp (-(2 * b) * x ^ 2)) / fun x => x) y) + (fun y => A * rexp (-(2 * b) * y ^ 2)) * fun r => 2 * b ^ 2 * r ^ 2 - 3 * b - N ^ 2 / 8) x
    · simp only [gapAt, Pi.add_apply, Pi.neg_apply, Pi.mul_apply, Pi.div_apply]
    --> ⊢ -(Z * ((-(rexp (-(2 * b) * r ^ 2) * (-(2 * b) * (2 * r))) * r - (1 - rexp (-(2 * b) * r ^ 2)) * 1) / r ^ 2)) + (A * (rexp (-(2 * b) * r ^ 2) * (-(2 * b) * (2 * r))) * (2 * b ^ 2 * r ^ 2 - 3 * b - N ^ 2 / 8) + A * rexp (-(2 * b) * r ^ 2) * (2 * b ^ 2 * (2 * r))) = gap1 Z N A b r
    · unfold gap1
      --> ⊢ … = -(Z * (4 * b * rexp (-(2 * b) * r ^ 2) - (1 - rexp (-(2 * b) * r ^ 2)) / r ^ 2)) + A * (rexp (-(2 * b) * r ^ 2) * (4 * b ^ 2 * r) - 4 * b * r * rexp (-(2 * b) * r ^ 2) * (2 * b ^ 2 * r ^ 2 - 3 * b - N ^ 2 / 8))
      generalize exp _ = e
      --> e : ℝ
      --> ⊢ -(Z * ((-(e * (-(2 * b) * (2 * r))) * r - (1 - e) * 1) / r ^ 2)) + (A * (e * (-(2 * b) * (2 * r))) * … + A * e * (2 * b ^ 2 * (2 * r))) = -(Z * (4 * b * e - (1 - e) / r ^ 2)) + A * (e * (4 * b ^ 2 * r) - 4 * b * r * e * …)
      field_simp
      --> ⊢ -(Z * (e * 2 ^ 2 * b * r ^ 2 - (1 - e)) * 8) + e * 2 ^ 2 * b * r ^ 3 * A * (-(b * (2 * b * r ^ 2 - 3) * 8 - N ^ 2) + b * 8) = -(Z * 8 * (e * b * r ^ 2 * 4 - (1 - e))) + e * b * r ^ 3 * A * 4 * (b * 8 - (b * (2 * b * r ^ 2 - 3) * 8 - N ^ 2))
      ring
  --> ⊢ HasDerivAt (gap1 Z N A b) (gap2 Z N A b r) r
  · have h := ((((E.const_mul (4 * b)).sub ((E.const_sub 1).div s2 (pow_ne_zero 2 r0))).const_mul Z).neg).add
      (((E.mul (i.const_mul (4 * b ^ 2))).sub (((i.const_mul (4 * b)).mul E).mul P)).const_mul A)
    refine HasDerivAt.congr_deriv (h.congr_of_eventuallyEq (.of_forall fun x => ?_)) ?_
    --> x : ℝ
    --> ⊢ gap1 Z N A b x = ((-fun y => Z * ((fun y => 4 * b * rexp (-(2 * b) * y ^ 2)) - (fun x => 1 - rexp (-(2 * b) * x ^ 2)) / fun r => r ^ 2) y) + fun y => A * (((fun r => rexp (-(2 * b) * r ^ 2)) * fun y => 4 * b ^ 2 * y) - ((fun y => 4 * b * y) * fun r => rexp (-(2 * b) * r ^ 2)) * fun r => 2 * b ^ 2 * r ^ 2 - 3 * b - N ^ 2 / 8) y) x
    · simp only [gap1, Pi.add_apply, Pi.neg_apply, Pi.mul_apply, Pi.div_apply, Pi.sub_apply]
    · unfold gap2
      simp only [Pi.mul_apply]
      generalize exp _ = e
      --> e : ℝ  ⊢ (long)
      field_simp
      ring

theorem gap2_le {Z N A b r : ℝ} (hZ : 0 ≤ Z) (hA : 0 ≤ A) (hb : 0 < b) (hr : 0 < r) : gap2 Z N A b r ≤ gapM Z N A b := by
  have e0 := exp_pos (-(2 * b) * r ^ 2)
  --> e0 : 0 < rexp (-(2 * b) * r ^ 2)
  have e1 : exp (-(2 * b) * r ^ 2) ≤ 1 := exp_le_one_iff.2 (by nlinarith [mul_pos hb (pow_pos hr 2)])
  have y0 : 0 < 2 * b * r ^ 2 := by positivity
  have inv : exp (-(2 * b) * r ^ 2) * exp (2 * b * r ^ 2) = 1 := by rw [← exp_add]; /-> ⊢ rexp (-(2 * b) * r ^ 2 + 2 * b * r ^ 2) = 1 -/ simp
  -- the Coulomb part
  have a1 : 2 * b * r ^ 2 * exp (-(2 * b) * r ^ 2) ≤ 1 - exp (-(2 * b) * r ^ 2) := by
    nlinarith [mul_le_mul_of_nonneg_left (add_one_le_exp (2 * b * r ^ 2)) e0.le]
  have a2 : 4 * b * exp (-(2 * b) * r ^ 2) / r ≤ 2 * (1 - exp (-(2 * b) * r ^ 2)) / r ^ 3 := by
    rw [div_le_div_iff₀ hr (by positivity)]
    --> ⊢ 4 * b * rexp (-(2 * b) * r ^ 2) * r ^ 3 ≤ 2 * (1 - rexp (-(2 * b) * r ^ 2)) * r
    nlinarith [mul_le_mul_of_nonneg_left a1 hr.le]
  have q0 : 0 < √(2 * b) := sqrt_pos.2 (by positivity)
  have qq : √(2 * b) ^ 2 = 2 * b := sq_sqrt (by positivity)
  have a3 : 2 * (√(2 * b) * r) * exp (-(2 * b) * r ^ 2) ≤ 1 := by
    have : 2 * (√(2 * b) * r) ≤ exp (2 * b * r ^ 2) := by
      refine le_trans ?_ (add_one_le_exp _)
      --> ⊢ 2 * (√(2 * b) * r) ≤ 2 * b * r ^ 2 + 1
      have := sq_nonneg (√(2 * b) * r - 1)
      --> this : 0 ≤ (√(2 * b) * r - 1) ^ 2
      nlinarith
    nlinarith [mul_le_mul_of_nonneg_left this e0.le]
  have a4 : 16 * b ^ 2 * r * exp (-(2 * b) * r ^ 2) ≤ 2 * (2 * b) * √(2 * b) := by
    have := mul_le_mul_of_nonneg_left a3 (show 0 ≤ 2 * (2 * b) * √(2 * b) by positivity)
    --> this : 2 * (2 * b) * √(2 * b) * (2 * (√(2 * b) * r) * rexp (-(2 * b) * r ^ 2)) ≤ 2 * (2 * b) * √(2 * b) * 1
    refine le_trans (le_of_eq ?_) (this.trans_eq (mul_one _))
    --> ⊢ … = 2 * (2 * b) * √(2 * b) * (2 * (√(2 * b) * r) * rexp (-(2 * b) * r ^ 2))
    have : 2 * (2 * b) * √(2 * b) * (2 * (√(2 * b) * r) * exp (-(2 * b) * r ^ 2)) =
      8 * b * √(2 * b) ^ 2 * r * exp (-(2 * b) * r ^ 2) := by ring
    rw [this, qq]; /-> ⊢ 16 * b ^ 2 * r * rexp (-(2 * b) * r ^ 2) = 8 * b * (2 * b) * r * rexp (-(2 * b) * r ^ 2) -/ ring
  have Zp : -(Z * (-(16 * b ^ 2 * r * exp (-(2 * b) * r ^ 2)) - 4 * b * exp (-(2 * b) * r ^ 2) / r +
      2 * (1 - exp (-(2 * b) * r ^ 2)) / r ^ 3)) ≤ 2 * Z * (2 * b) * √(2 * b) := by
    have := mul_le_mul_of_nonneg_left (show -(-(16 * b ^ 2 * r * exp (-(2 * b) * r ^ 2)) - 4 * b * exp (-(2 * b) * r ^ 2) / r +
      2 * (1 - exp (-(2 * b) * r ^ 2)) / r ^ 3) ≤ 2 * (2 * b) * √(2 * b) by linarith) hZ
    --> this : Z * -(-(16 * b ^ 2 * r * rexp (-(2 * b) * r ^ 2)) - 4 * b * rexp (-(2 * b) * r ^ 2) / r + 2 * (1 - rexp (-(2 * b) * r ^ 2)) / r ^ 3) ≤ Z * (2 * (2 * b) * √(2 * b))
    linarith
  -- the rest
  have b1 : (2 * b * r ^ 2) ^ 2 * exp (-(2 * b) * r ^ 2) ≤ 3 / 4 := by
    set y := 2 * b * r ^ 2 with hy
    --> ⊢ y ^ 2 * rexp (-(2 * b) * r ^ 2) ≤ 3 / 4
    have h1 : 1.2 * y ≤ exp (y / 2) := le_trans (by nlinarith [sq_nonneg (y - 2.8)]) (quadratic_le_exp_of_nonneg (by positivity))
    have h2 := pow_le_pow_left₀ (by positivity) h1 2
    --> h2 : (1.2 * y) ^ 2 ≤ rexp (y / 2) ^ 2
    have h3 : exp (y / 2) ^ 2 = exp y := by rw [← exp_nat_mul]; congr 1; push_cast; /-> ⊢ 2 * (y / 2) = y -/ ring
    rw [h3] at h2
    --> h2 : (1.2 * y) ^ 2 ≤ rexp y
    nlinarith [mul_le_mul_of_nonneg_left h2 e0.le]
  have c0 : 0 ≤ 3 * b + N ^ 2 / 8 := by positivity
  have R : exp (-(2 * b) * r ^ 2) * (4 * b ^ 2 - 4 * b * (2 * b ^ 2 * r ^ 2 - 3 * b - N ^ 2 / 8) - 32 * b ^ 3 * r ^ 2 +
      16 * b ^ 2 * r ^ 2 * (2 * b ^ 2 * r ^ 2 - 3 * b - N ^ 2 / 8)) ≤ 10 * b ^ 2 + 4 * b * (3 * b + N ^ 2 / 8) := by
    have h1 : exp (-(2 * b) * r ^ 2) * (4 * b ^ 2 + 4 * b * (3 * b + N ^ 2 / 8)) ≤ 1 * (4 * b ^ 2 + 4 * b * (3 * b + N ^ 2 / 8)) :=
      mul_le_mul_of_nonneg_right e1 (by positivity)
    have h2 : 0 ≤ exp (-(2 * b) * r ^ 2) * (40 * b ^ 3 * r ^ 2 + 16 * b ^ 2 * r ^ 2 * (3 * b + N ^ 2 / 8)) := by positivity
    have h3 := mul_le_mul_of_nonneg_left b1 (show 0 ≤ 8 * b ^ 2 by positivity)
    --> h3 : 8 * b ^ 2 * ((2 * b * r ^ 2) ^ 2 * rexp (-(2 * b) * r ^ 2)) ≤ 8 * b ^ 2 * (3 / 4)
    nlinarith
  have := mul_le_mul_of_nonneg_left R hA
  --> this : A * (rexp (-(2 * b) * r ^ 2) * (4 * b ^ 2 - 4 * b * (2 * b ^ 2 * r ^ 2 - 3 * b - N ^ 2 / 8) - 32 * b ^ 3 * r ^ 2 + 16 * b ^ 2 * r ^ 2 * (2 * b ^ 2 * r ^ 2 - 3 * b - N ^ 2 / 8))) ≤ A * (10 * b ^ 2 + 4 * b * (3 * b + N ^ 2 / 8))
  unfold gap2 gapM
  --> ⊢ -(Z * (-(16 * b ^ 2 * r * rexp (-(2 * b) * r ^ 2)) - 4 * b * rexp (-(2 * b) * r ^ 2) / r + 2 * (1 - rexp (-(2 * b) * r ^ 2)) / r ^ 3)) + A * rexp (-(2 * b) * r ^ 2) * (4 * b ^ 2 - 4 * b * (2 * b ^ 2 * r ^ 2 - 3 * b - N ^ 2 / 8) - 32 * b ^ 3 * r ^ 2 + 16 * b ^ 2 * r ^ 2 * (2 * b ^ 2 * r ^ 2 - 3 * b - N ^ 2 / 8)) ≤ 2 * Z * (2 * b) * √(2 * b) + A * (10 * b ^ 2 + 4 * b * (3 * b + N ^ 2 / 8))
  linarith

theorem gap_le {Z N A b l u s : ℝ} (hZ : 0 ≤ Z) (hA : 0 ≤ A) (hb : 0 < b) (hl : 0 ≤ l) (hs : 0 < s)
    (h : l ≤ s ^ 2 ∧ s ^ 2 ≤ u) : lowGap Z N A b l u ≤
      -(Z * ((1 - exp (-(2 * b) * s ^ 2)) / s)) + A * exp (-(2 * b) * s ^ 2) * (2 * b ^ 2 * s ^ 2 - 3 * b - N ^ 2 / 8) := by
  have hu : s ≤ √u := le_sqrt_of_sq_le h.2
  unfold lowGap
  --> ⊢ (if 0 < l then min (gapAt Z N A b √l) (gapAt Z N A b √u) - gapM Z N A b * (√u - √l) ^ 2 / 8 else -Z * (2 * b * √u) + A * rexp (-(2 * b) * u) * (2 * b ^ 2 * l) - A * rexp (-(2 * b) * l) * (N ^ 2 / 8 + 3 * b)) ≤ …
  split_ifs with h0
  --> h0 : 0 < l
  --> ⊢ min (gapAt Z N A b √l) (gapAt Z N A b √u) - gapM Z N A b * (√u - √l) ^ 2 / 8 ≤ -(Z * ((1 - rexp (-(2 * b) * s ^ 2)) / s)) + A * rexp (-(2 * b) * s ^ 2) * (2 * b ^ 2 * s ^ 2 - 3 * b - N ^ 2 / 8)
  · have hls : √l ≤ s := sqrt_le_iff.2 ⟨hs.le, h.1⟩
    have l0 := sqrt_pos.2 h0
    --> l0 : 0 < √l
    exact min_ends_sub_le (f := gapAt Z N A b) (f' := gap1 Z N A b) (f'' := gap2 Z N A b) (fun x hx =>
      have x0 := l0.trans_le hx.1
      ⟨(gap_deriv x0).1, (gap_deriv x0).2, gap2_le hZ hA hb x0⟩) (by unfold gapM; positivity) ⟨hls, hu⟩
  --> h0 : ¬0 < l
  --> ⊢ -Z * (2 * b * √u) + A * rexp (-(2 * b) * u) * (2 * b ^ 2 * l) - A * rexp (-(2 * b) * l) * (N ^ 2 / 8 + 3 * b) ≤ -(Z * ((1 - rexp (-(2 * b) * s ^ 2)) / s)) + A * rexp (-(2 * b) * s ^ 2) * (2 * b ^ 2 * s ^ 2 - 3 * b - N ^ 2 / 8)
  · obtain ⟨e1, e2⟩ := exp_mem (a := 2 * b) (by positivity) h
    --> e1 : rexp (-(2 * b) * u) ≤ rexp (-(2 * b) * s ^ 2)
    --> e2 : rexp (-(2 * b) * s ^ 2) ≤ rexp (-(2 * b) * l)
    have k1 : (1 - exp (-(2 * b) * s ^ 2)) / s ≤ 2 * b * √u := by
      rw [div_le_iff₀ hs]
      --> ⊢ 1 - rexp (-(2 * b) * s ^ 2) ≤ 2 * b * √u * s
      have := add_one_le_exp (-(2 * b) * s ^ 2)
      --> this : -(2 * b) * s ^ 2 + 1 ≤ rexp (-(2 * b) * s ^ 2)
      nlinarith [mul_le_mul_of_nonneg_left hu (by positivity : 0 ≤ 2 * b * s)]
    have k3 : A * exp (-(2 * b) * u) * (2 * b ^ 2 * l) ≤ A * exp (-(2 * b) * s ^ 2) * (2 * b ^ 2 * s ^ 2) := by
      gcongr
      --> ⊢ l ≤ s ^ 2
      exact h.1
    have k4 : A * exp (-(2 * b) * s ^ 2) * (N ^ 2 / 8 + 3 * b) ≤ A * exp (-(2 * b) * l) * (N ^ 2 / 8 + 3 * b) := by
      gcongr
    have k5 := mul_le_mul_of_nonneg_left k1 hZ
    --> k5 : Z * ((1 - rexp (-(2 * b) * s ^ 2)) / s) ≤ Z * (2 * b * √u)
    linarith

theorem soft_eq (m : ℝ) {s : ℝ} (hs : 0 ≤ s) : soft m s = 2 * m / √π * boys 0 (m ^ 2 * s) := by
  have h := softCoulomb_eq_boys m (√s)
  --> h : softCoulomb m √s = 2 * m / √π * boys 0 (m ^ 2 * √s ^ 2)
  rw [sq_sqrt hs] at h
  --> h : softCoulomb m √s = 2 * m / √π * boys 0 (m ^ 2 * s)
  rw [← h, soft]
  --> ⊢ (if 0 < s then erf (m * √s) / √s else 2 * m / √π) = softCoulomb m √s
  split_ifs with h0
  --> h0 : 0 < s  ⊢ erf (m * √s) / √s = softCoulomb m √s
  · rw [softCoulomb_eq_erf m (sqrt_pos.2 h0).ne']
  --> h0 : ¬0 < s  ⊢ 2 * m / √π = softCoulomb m √s
  · rw [le_antisymm (not_lt.1 h0) hs, sqrt_zero, softCoulomb_zero]

theorem soft_le {q m l u s : ℝ} (hm : 0 ≤ m) (hl : 0 ≤ l) (hs : 0 ≤ s) (h : l ≤ s ^ 2 ∧ s ^ 2 ≤ u) :
    lowSoft q m l u ≤ q * softCoulomb m s := by
  have anti {a b : ℝ} (h0 : 0 ≤ a) (h : a ≤ b) : soft m b ≤ soft m a := by
    rw [soft_eq m h0, soft_eq m (h0.trans h)]
    --> ⊢ 2 * m / √π * boys 0 (m ^ 2 * b) ≤ 2 * m / √π * boys 0 (m ^ 2 * a)
    exact mul_le_mul_of_nonneg_left (boys_antitone 0 (by gcongr)) (by positivity)
  have e : softCoulomb m s = soft m (s ^ 2) := by rw [softCoulomb_eq_boys, soft_eq m (sq_nonneg s)]
  rw [e, lowSoft]
  --> ⊢ (if 0 ≤ q then q * soft m u else q * soft m l) ≤ q * soft m (s ^ 2)
  split_ifs with hq
  --> hq : 0 ≤ q  ⊢ q * soft m u ≤ q * soft m (s ^ 2)
  · exact mul_le_mul_of_nonneg_left (anti (sq_nonneg s) h.2) hq
  --> hq : ¬0 ≤ q  ⊢ q * soft m l ≤ q * soft m (s ^ 2)
  · exact mul_le_mul_of_nonpos_left (anti hl h.1) (not_le.1 hq).le

noncomputable abbrev gain' (d : ℕ) : Space → ℝ :=
  gain 3 cM (cA d) (cB d) (cF d) (cG d) (fun i => ax (cZ d i)) (fun j => ax (cP d j))

theorem gain_eq (d : ℕ) (x : Space) : gain' d x =
    (x 0 ^ 2 + x 1 ^ 2) * ((∑ i ∈ Finset.range 3, 4 * cB d i * cA d i * exp (-(2 * cB d i) * ‖x - ax (cZ d i)‖ ^ 2)) *
      (∑ j ∈ Finset.range cM, cF d j * exp (-cG d j * ‖x - ax (cP d j)‖ ^ 2))) +
    (∑ i ∈ Finset.range 3, 4 * cB d i * cA d i * ((x 2 - cZ d i) * exp (-(2 * cB d i) * ‖x - ax (cZ d i)‖ ^ 2))) *
      (∑ j ∈ Finset.range cM, cF d j * (x 2 - cP d j) * exp (-cG d j * ‖x - ax (cP d j)‖ ^ 2)) +
    (1 - ∑ i ∈ Finset.range 3, cA d i * exp (-(2 * cB d i) * ‖x - ax (cZ d i)‖ ^ 2)) *
      ((∑ j ∈ Finset.range cM, cF d j * (3 - 2 * cG d j * ‖x - ax (cP d j)‖ ^ 2) * exp (-cG d j * ‖x - ax (cP d j)‖ ^ 2)) -
        (x 0 ^ 2 + x 1 ^ 2) * (∑ j ∈ Finset.range cM, cF d j * exp (-cG d j * ‖x - ax (cP d j)‖ ^ 2)) ^ 2 -
        (∑ j ∈ Finset.range cM, cF d j * (x 2 - cP d j) * exp (-cG d j * ‖x - ax (cP d j)‖ ^ 2)) ^ 2) := by
  have a0 (q : ℝ) : ax q 0 = 0 := by simp [ax]
  have a1 (q : ℝ) : ax q 1 = 0 := by simp [ax]
  have a2 (q : ℝ) : ax q 2 = q := by simp [ax]
  have s0 (t : ℝ) : ∑ j ∈ Finset.range cM, cF d j * t * exp (-cG d j * ‖x - ax (cP d j)‖ ^ 2) =
      t * ∑ j ∈ Finset.range cM, cF d j * exp (-cG d j * ‖x - ax (cP d j)‖ ^ 2) := by
    rw [Finset.mul_sum]; /-> ⊢ … = ∑ i ∈ Finset.range cM, t * (cF d i * rexp (-cG d i * ‖x - ax (cP d i)‖ ^ 2)) -/ exact Finset.sum_congr rfl fun _ _ => by ring
  have s1 (t : ℝ) : ∑ i ∈ Finset.range 3, 4 * cB d i * cA d i * t * exp (-(2 * cB d i) * ‖x - ax (cZ d i)‖ ^ 2) =
      t * ∑ i ∈ Finset.range 3, 4 * cB d i * cA d i * exp (-(2 * cB d i) * ‖x - ax (cZ d i)‖ ^ 2) := by
    rw [Finset.mul_sum]; /-> ⊢ … = ∑ i ∈ Finset.range 3, t * (4 * cB d i * cA d i * …) -/ exact Finset.sum_congr rfl fun _ _ => by ring
  have s2 : ∑ j ∈ Finset.range cM, cF d j * (3 - 2 * cG d j * ‖x - ax (cP d j)‖ ^ 2) * exp (-cG d j * ‖x - ax (cP d j)‖ ^ 2) =
      (∑ j ∈ Finset.range cM, cF d j * (1 - 2 * cG d j * x 0 ^ 2) * exp (-cG d j * ‖x - ax (cP d j)‖ ^ 2)) +
      (∑ j ∈ Finset.range cM, cF d j * (1 - 2 * cG d j * x 1 ^ 2) * exp (-cG d j * ‖x - ax (cP d j)‖ ^ 2)) +
      (∑ j ∈ Finset.range cM, cF d j * (1 - 2 * cG d j * (x 2 - cP d j) ^ 2) * exp (-cG d j * ‖x - ax (cP d j)‖ ^ 2)) := by
    rw [← Finset.sum_add_distrib, ← Finset.sum_add_distrib]
    --> ⊢ … = ∑ x_1 ∈ Finset.range cM, (cF d x_1 * (1 - 2 * cG d x_1 * x.ofLp 0 ^ 2) * rexp (-cG d x_1 * ‖x - ax (cP d x_1)‖ ^ 2) + cF d x_1 * (1 - 2 * cG d x_1 * x.ofLp 1 ^ 2) * rexp (-cG d x_1 * ‖x - ax (cP d x_1)‖ ^ 2) + cF d x_1 * (1 - 2 * cG d x_1 * (x.ofLp 2 - cP d x_1) ^ 2) * rexp (-cG d x_1 * ‖x - ax (cP d x_1)‖ ^ 2))
    refine Finset.sum_congr rfl fun j _ => ?_
    --> j : ℕ;  x✝ : j ∈ Finset.range cM
    --> ⊢ … = cF d j * (1 - 2 * cG d j * x.ofLp 0 ^ 2) * rexp (-cG d j * ‖x - ax (cP d j)‖ ^ 2) + cF d j * (1 - 2 * cG d j * x.ofLp 1 ^ 2) * rexp (-cG d j * ‖x - ax (cP d j)‖ ^ 2) + cF d j * (1 - 2 * cG d j * (x.ofLp 2 - cP d j) ^ 2) * rexp (-cG d j * ‖x - ax (cP d j)‖ ^ 2)
    generalize exp _ = E
    --> E : ℝ  ⊢ … * E = … * E + … * E + … * E
    rw [sq_ax]; /-> ⊢ cF d j * (3 - 2 * cG d j * (x.ofLp 0 ^ 2 + x.ofLp 1 ^ 2 + (x.ofLp 2 - cP d j) ^ 2)) * E = … -/ ring
  simp only [gain', gain, Fin.sum_univ_three, dw, gf, dg, wf, a0, a1, a2, sub_zero, s0, s1, s2]
  simp only [mul_assoc]
  ring

theorem gain_le (c : InCell r z h x) (hA : ∀ i < 3, 0 ≤ cA d i) (hB : ∀ i < 3, 0 ≤ cB d i) (hG : ∀ j < cM, 0 ≤ cG d j)
    (hw : 0 ≤ lowW d r z h) : lowGain d r z h ≤ gain' d x := by
  rw [gain_eq]
  have E (j) (hj : j ∈ Finset.range cM) := exp_mem (hG j (Finset.mem_range.1 hj)) (c.mem (cP d j))
  --> E : ∀ j ∈ Finset.range cM, rexp (-cG d j * far r z h (cP d j)) ≤ rexp (-cG d j * ‖x - ax (cP d j)‖ ^ 2) ∧ rexp (-cG d j * ‖x - ax (cP d j)‖ ^ 2) ≤ rexp (-cG d j * near r z h (cP d j))
  --> ⊢ (long)
  have F (i) (hi : i ∈ Finset.range 3) := exp_mem (a := 2 * cB d i) (by linarith [hB i (Finset.mem_range.1 hi)]) (c.mem (cZ d i))
  --> F : ∀ i ∈ Finset.range 3, rexp (-(2 * cB d i) * far r z h (cZ d i)) ≤ rexp (-(2 * cB d i) * ‖x - ax (cZ d i)‖ ^ 2) ∧ rexp (-(2 * cB d i) * ‖x - ax (cZ d i)‖ ^ 2) ≤ rexp (-(2 * cB d i) * near r z h (cZ d i))
  --> ⊢ (long)
  have zz (q : ℝ) : z - q ≤ x 2 - q ∧ x 2 - q ≤ z + h - q := ⟨by linarith [c.left], by linarith [c.right]⟩
  have self (a : ℝ) : a ≤ a ∧ a ≤ a := ⟨le_rfl, le_rfl⟩
  have p (i) (hi : i ∈ Finset.range 3) : 0 ≤ 4 * cB d i * cA d i := by
    have := hA i (Finset.mem_range.1 hi); have := hB i (Finset.mem_range.1 hi); /-> this✝ : 0 ≤ cA d i;  this : 0 ≤ cB d i -/ positivity
  have g1 := sum_mem fun j hj => mem4 (self (cF d j)) (E j hj)
  --> g1 : ∑ i ∈ Finset.range cM, lo4 (cF d i) (cF d i) (rexp (-cG d i * far r z h (cP d i))) (rexp (-cG d i * near r z h (cP d i))) ≤ ∑ i ∈ Finset.range cM, cF d i * rexp (-cG d i * ‖x - ax (cP d i)‖ ^ 2) ∧ ∑ i ∈ Finset.range cM, cF d i * rexp (-cG d i * ‖x - ax (cP d i)‖ ^ 2) ≤ ∑ i ∈ Finset.range cM, hi4 (cF d i) (cF d i) (rexp (-cG d i * far r z h (cP d i))) (rexp (-cG d i * near r z h (cP d i)))
  --> ⊢ (long)
  have g2 := sum_mem fun j hj => mem4 (mem4 (self (cF d j)) (zz (cP d j))) (E j hj)
  have D := sum_mem fun j hj => mem4 (mem4 (self (cF d j)) (x := cF d j)
    (y := 3 - 2 * cG d j * ‖x - ax (cP d j)‖ ^ 2) (c := 3 - 2 * cG d j * far r z h (cP d j))
    (d := 3 - 2 * cG d j * near r z h (cP d j)) ⟨by
      --> j : ℕ;  hj : j ∈ Finset.range cM
      --> ⊢ 3 - 2 * cG d j * far r z h (cP d j) ≤ 3 - 2 * cG d j * ‖x - ax (cP d j)‖ ^ 2
      have := mul_le_mul_of_nonneg_left (c.mem (cP d j)).2 (hG j (Finset.mem_range.1 hj)); linarith, by
      --> j : ℕ;  hj : j ∈ Finset.range cM
      --> ⊢ 3 - 2 * cG d j * ‖x - ax (cP d j)‖ ^ 2 ≤ 3 - 2 * cG d j * near r z h (cP d j)
      have := mul_le_mul_of_nonneg_left (c.mem (cP d j)).1 (hG j (Finset.mem_range.1 hj)); linarith⟩) (E j hj)
  have W := sum_mem fun i hi => show cA d i * exp (-(2 * cB d i) * far r z h (cZ d i)) ≤
      cA d i * exp (-(2 * cB d i) * ‖x - ax (cZ d i)‖ ^ 2) ∧ _ ≤ cA d i * exp (-(2 * cB d i) * near r z h (cZ d i)) from
    ⟨mul_le_mul_of_nonneg_left (F i hi).1 (hA i (Finset.mem_range.1 hi)),
      mul_le_mul_of_nonneg_left (F i hi).2 (hA i (Finset.mem_range.1 hi))⟩
  --> W : ∑ i ∈ Finset.range 3, cA d i * rexp (-(2 * cB d i) * far r z h (cZ d i)) ≤ ∑ i ∈ Finset.range 3, cA d i * rexp (-(2 * cB d i) * ‖x - ax (cZ d i)‖ ^ 2) ∧ ∑ i ∈ Finset.range 3, cA d i * rexp (-(2 * cB d i) * ‖x - ax (cZ d i)‖ ^ 2) ≤ ∑ i ∈ Finset.range 3, cA d i * rexp (-(2 * cB d i) * near r z h (cZ d i))
  --> ⊢ (long)
  have W1 := sum_mem fun i hi => And.intro (mul_le_mul_of_nonneg_left (F i hi).1 (p i hi))
      (mul_le_mul_of_nonneg_left (F i hi).2 (p i hi))
  --> W1 : ∑ i ∈ Finset.range 3, 4 * cB d i * cA d i * rexp (-(2 * cB d i) * far r z h (cZ d i)) ≤ ∑ i ∈ Finset.range 3, 4 * cB d i * cA d i * rexp (-(2 * cB d i) * ‖x - ax (cZ d i)‖ ^ 2) ∧ ∑ i ∈ Finset.range 3, 4 * cB d i * cA d i * rexp (-(2 * cB d i) * ‖x - ax (cZ d i)‖ ^ 2) ≤ ∑ i ∈ Finset.range 3, 4 * cB d i * cA d i * rexp (-(2 * cB d i) * near r z h (cZ d i))
  --> ⊢ (long)
  have W2 := sum_mem fun i hi => And.intro (mul_le_mul_of_nonneg_left (mem4 (zz (cZ d i)) (F i hi)).1 (p i hi))
      (mul_le_mul_of_nonneg_left (mem4 (zz (cZ d i)) (F i hi)).2 (p i hi))
  have sqm {a b t : ℝ} (h : a ≤ t ∧ t ≤ b) : t ^ 2 ≤ max (a ^ 2) (b ^ 2) := by
    have := pow_le_pow_left₀ (abs_nonneg _) (abs_le_max_abs_abs h.1 h.2) 2
    --> this : |t| ^ 2 ≤ max |a| |b| ^ 2
    rw [sq_abs] at this
    --> this : t ^ 2 ≤ max |a| |b| ^ 2
    rcases max_choice |a| |b| with h' | h' <;> rw [h', sq_abs] at this <;> simp [this]
  have R : r ^ 2 ≤ x 0 ^ 2 + x 1 ^ 2 ∧ x 0 ^ 2 + x 1 ^ 2 ≤ (r + h) ^ 2 := ⟨c.lo, c.hi⟩
  have T1 := lo4_le R (mem4 W1 g1)
  have T2 := lo4_le W2 g2
  have hw' : 0 ≤ 1 - ∑ i ∈ Finset.range 3, cA d i * exp (-(2 * cB d i) * ‖x - ax (cZ d i)‖ ^ 2) := by
    unfold lowW at hw; /-> hw : 0 ≤ 1 - ∑ i ∈ Finset.range 3, cA d i * rexp (-(2 * cB d i) * near r z h (cZ d i)) -/ linarith [W.2]
  have key (Y X : ℝ) (hX : X ≤ Y) : lo4 (1 - ∑ i ∈ Finset.range 3, cA d i * exp (-(2 * cB d i) * near r z h (cZ d i)))
      (1 - ∑ i ∈ Finset.range 3, cA d i * exp (-(2 * cB d i) * far r z h (cZ d i))) X X ≤
      (1 - ∑ i ∈ Finset.range 3, cA d i * exp (-(2 * cB d i) * ‖x - ax (cZ d i)‖ ^ 2)) * Y :=
    (lo4_le (⟨sub_le_sub_left W.2 1, sub_le_sub_left W.1 1⟩) (self X)).trans (mul_le_mul_of_nonneg_left hX hw')
  have T3 := key _ _ (sub_le_sub (sub_le_sub D.1 (mul_le_mul R.2 (sqm g1) (sq_nonneg _) (sq_nonneg _))) (sqm g2))
  exact add_le_add (add_le_add T1 T2) T3

/-- The quantity to bound from below. -/
noncomputable def total (d : ℕ) (x : Space) : ℝ :=
  pot d x + gaps 3 (cA d) (cB d) (fun i => ax (cZ d i)) (cN d) x + gain' d x / 2

structure Good (d : ℕ) : Prop where
  A : ∀ i < 3, 0 < cA d i
  B : ∀ i < 3, 0 < cB d i
  G : ∀ j < cM, 0 < cG d j
  Z : ∀ i < 3, 0 < cCharge d i
  anti : 0 ≤ cAnti d
  kappa : 0 ≤ cKappa d
  omega : 0 < cOmega d
  V : ∀ k < cK, 0 < cV d k

theorem gaps_eq (g : Good d) (hx : ∀ i < 3, 0 < ‖x - ax (cZ d i)‖) :
    -(∑ i ∈ Finset.range 3, cCharge d i / ‖x - ax (cZ d i)‖) + gaps 3 (cA d) (cB d) (fun i => ax (cZ d i)) (cN d) x =
    ∑ i ∈ Finset.range 3, (-(cCharge d i * ((1 - exp (-(2 * cB d i) * ‖x - ax (cZ d i)‖ ^ 2)) / ‖x - ax (cZ d i)‖)) +
      cA d i * exp (-(2 * cB d i) * ‖x - ax (cZ d i)‖ ^ 2) *
        (2 * cB d i ^ 2 * ‖x - ax (cZ d i)‖ ^ 2 - 3 * cB d i - cN d i ^ 2 / 8)) := by
  rw [gaps, ← Finset.sum_neg_distrib, ← Finset.sum_add_distrib]
  --> ⊢ ∑ x_1 ∈ Finset.range 3, (-(cCharge d x_1 / ‖x - ax (cZ d x_1)‖) + cA d x_1 * rexp (-(2 * cB d x_1) * ‖x - ax (cZ d x_1)‖ ^ 2) * (cN d x_1 / ‖x - ax (cZ d x_1)‖ - cN d x_1 ^ 2 / 8 + (2 * cB d x_1 ^ 2 * ‖x - ax (cZ d x_1)‖ ^ 2 - 3 * cB d x_1))) = …
  refine Finset.sum_congr rfl fun i hi => ?_
  --> i : ℕ;  hi : i ∈ Finset.range 3
  --> ⊢ -(cCharge d i / ‖x - ax (cZ d i)‖) + … * (cN d i / ‖x - ax (cZ d i)‖ - cN d i ^ 2 / 8 + (… - 3 * cB d i)) = -(cCharge d i * ((1 - rexp (-(2 * cB d i) * ‖x - ax (cZ d i)‖ ^ 2)) / ‖x - ax (cZ d i)‖)) + cA d i * rexp (-(2 * cB d i) * ‖x - ax (cZ d i)‖ ^ 2) * (2 * cB d i ^ 2 * ‖x - ax (cZ d i)‖ ^ 2 - 3 * cB d i - cN d i ^ 2 / 8)
  have h1 := (hx i (Finset.mem_range.1 hi)).ne'
  --> h1 : ‖x - ax (cZ d i)‖ ≠ 0
  have h2 := (g.A i (Finset.mem_range.1 hi)).ne'
  --> h2 : cA d i ≠ 0
  rw [cN]
  --> ⊢ -(cCharge d i / ‖x - ax (cZ d i)‖) + … * (cCharge d i / cA d i / ‖x - ax (cZ d i)‖ - (cCharge d i / cA d i) ^ 2 / 8 + …) = … + … * (… - (cCharge d i / cA d i) ^ 2 / 8)
  generalize exp _ = E
  --> E : ℝ
  --> ⊢ -(cCharge d i / ‖x - ax (cZ d i)‖) + cA d i * E * … = -(cCharge d i * ((1 - E) / ‖x - ax (cZ d i)‖)) + cA d i * E * …
  generalize ‖x - ax (cZ d i)‖ = s at *
  --> s : ℝ;  h1 : s ≠ 0
  --> ⊢ -(cCharge d i / s) + cA d i * E * (cCharge d i / cA d i / s - (cCharge d i / cA d i) ^ 2 / 8 + (2 * cB d i ^ 2 * s ^ 2 - 3 * cB d i)) = -(cCharge d i * ((1 - E) / s)) + cA d i * E * (2 * cB d i ^ 2 * s ^ 2 - 3 * cB d i - (cCharge d i / cA d i) ^ 2 / 8)
  field_simp
  --> ⊢ -(cCharge d i * cA d i * 8) + E * (cCharge d i * (cA d i * 8 - cCharge d i * s) + s * cA d i ^ 2 * 8 * cB d i * (s ^ 2 * 2 * cB d i - 3)) = -(cCharge d i * cA d i * 8 * (1 - E)) + s * E * (cA d i ^ 2 * 8 * cB d i * (s ^ 2 * 2 * cB d i - 3) - cCharge d i ^ 2)
  ring

theorem cell_le (g : Good d) (c : InCell r z h x) (hw : 0 ≤ lowW d r z h)
    (hx : ∀ i < 3, 0 < ‖x - ax (cZ d i)‖) (ho : 0 < ‖x - ax (cOld d)‖) : lowAll d r z h ≤ total d x := by
  have h1 := gain_le c (fun i hi => (g.A i hi).le) (fun i hi => (g.B i hi).le) (fun i hi => (g.G i hi).le) hw
  --> h1 : lowGain d r z h ≤ gain' d x
  have h2 := Finset.sum_le_sum fun i (hi : i ∈ Finset.range 3) =>
    have hi := Finset.mem_range.1 hi
    gap_le (N := cN d i) (g.Z i hi).le (g.A i hi).le (g.B i hi) (near_nonneg r z h (cZ d i)) (hx i hi) (c.mem (cZ d i))
  --> h2 : ∑ i ∈ Finset.range 3, lowGap (cCharge d i) (cN d i) (cA d i) (cB d i) (near r z h (cZ d i)) (far r z h (cZ d i)) ≤ ∑ i ∈ Finset.range 3, (-(cCharge d i * ((1 - rexp (-(2 * cB d i) * ‖x - ax (cZ d i)‖ ^ 2)) / ‖x - ax (cZ d i)‖)) + cA d i * rexp (-(2 * cB d i) * ‖x - ax (cZ d i)‖ ^ 2) * (2 * cB d i ^ 2 * ‖x - ax (cZ d i)‖ ^ 2 - 3 * cB d i - cN d i ^ 2 / 8))
  rw [← gaps_eq g hx] at h2
  --> h2 : … ≤ -∑ i ∈ Finset.range 3, cCharge d i / ‖x - ax (cZ d i)‖ + gaps 3 (cA d) (cB d) (fun i => ax (cZ d i)) (cN d) x
  have h3 : cAnti d / √(far r z h (cOld d)) ≤ cAnti d / ‖x - ax (cOld d)‖ :=
    div_le_div_of_nonneg_left g.anti ho (le_sqrt_of_sq_le (c.mem _).2)
  have h4 := mul_le_mul_of_nonneg_left (sub_le_sub_right (Finset.sum_le_sum fun k (hk : k ∈ Finset.range cK) =>
    soft_le (q := cQ d k) (m := 1 / √(cOmega d + cV d k)) (by positivity) (near_nonneg r z h (cR d k)) (norm_nonneg _) (c.mem (cR d k)))
      (1 / √(2 * π * cOmega d))) g.kappa
  --> h4 : cKappa d * (∑ i ∈ Finset.range cK, lowSoft (cQ d i) (1 / √(cOmega d + cV d i)) (near r z h (cR d i)) (far r z h (cR d i)) - 1 / √(2 * π * cOmega d)) ≤ cKappa d * (∑ i ∈ Finset.range cK, cQ d i * softCoulomb (1 / √(cOmega d + cV d i)) ‖x - ax (cR d i)‖ - 1 / √(2 * π * cOmega d))
  unfold lowAll total pot
  linarith

theorem passes_spec (g : Good d) (n : ℕ) : ∀ r z h, passes n d r z h = 1 → ∀ x, InCell r z h x →
    0 < wf 3 (cA d) (cB d) (fun i => ax (cZ d i)) x ∧
    ((∀ i < 3, 0 < ‖x - ax (cZ d i)‖) → 0 < ‖x - ax (cOld d)‖ → cE d ≤ total d x) := by
  have leaf (r z h) (x) (c : InCell r z h x) (h1 : 0 < lowW d r z h ∧ cE d ≤ lowAll d r z h) :
      0 < wf 3 (cA d) (cB d) (fun i => ax (cZ d i)) x ∧
      ((∀ i < 3, 0 < ‖x - ax (cZ d i)‖) → 0 < ‖x - ax (cOld d)‖ → cE d ≤ total d x) := by
    refine ⟨h1.1.trans_le ?_, fun h2 h3 => h1.2.trans (cell_le g c h1.1.le h2 h3)⟩
    --> ⊢ lowW d r z h ≤ wf 3 (cA d) (cB d) (fun i => ax (cZ d i)) x
    unfold lowW wf
    --> ⊢ 1 - ∑ i ∈ Finset.range 3, cA d i * rexp (-(2 * cB d i) * near r z h (cZ d i)) ≤ 1 - ∑ i ∈ Finset.range 3, cA d i * rexp (-(2 * cB d i) * ‖x - (fun i => ax (cZ d i)) i‖ ^ 2)
    refine sub_le_sub_left (Finset.sum_le_sum fun i hi => ?_) 1
    --> i : ℕ;  hi : i ∈ Finset.range 3  ⊢ … ≤ cA d i * rexp (-(2 * cB d i) * near r z h (cZ d i))
    have hi := Finset.mem_range.1 hi
    --> hi : i < 3
    exact mul_le_mul_of_nonneg_left (exp_mem (by linarith [g.B i hi]) (c.mem (cZ d i))).2 (g.A i hi).le
  induction n with
  | zero =>
    --> ⊢ ∀ (r z h : ℝ), passes 0 d r z h = 1 → …
    intro r z h hp x c
    --> r z h : ℝ;  hp : passes 0 d r z h = 1;  x : Space;  c : InCell r z h x
    unfold passes at hp
    --> hp : (if 0 < lowW d r z h ∧ cE d ≤ lowAll d r z h then 1 else if 0 = 0 then 0 else passes (0 - 1) d r z (h / 2) * passes (0 - 1) d (r + h / 2) z (h / 2) * passes (0 - 1) d r (z + h / 2) (h / 2) * passes (0 - 1) d (r + h / 2) (z + h / 2) (h / 2)) = 1
    by_cases h1 : 0 < lowW d r z h ∧ cE d ≤ lowAll d r z h
    --> h1 : 0 < lowW d r z h ∧ cE d ≤ lowAll d r z h
    · exact leaf r z h x c h1
    --> h1 : ¬(0 < lowW d r z h ∧ cE d ≤ lowAll d r z h)
    · rw [if_neg h1, if_pos rfl] at hp
      --> hp : 0 = 1
      simp at hp
  | succ n ih =>
    --> ih : ∀ (r z h : ℝ), passes n d r z h = 1 → ∀ (x : Space), InCell r z h x → 0 < wf 3 (cA d) (cB d) (fun i => ax (cZ d i)) x ∧ ((∀ i < 3, 0 < ‖x - ax (cZ d i)‖) → 0 < ‖x - ax (cOld d)‖ → cE d ≤ total d x)
    --> ⊢ ∀ (r z h : ℝ), passes (n + 1) d r z h = 1 → …
    intro r z h hp x c
    --> r z h : ℝ;  hp : passes (n + 1) d r z h = 1;  x : Space;  c : InCell r z h x
    unfold passes at hp
    --> hp : (if 0 < lowW d r z h ∧ cE d ≤ lowAll d r z h then 1 else if n + 1 = 0 then 0 else passes (n + 1 - 1) d r z (h / 2) * passes (n + 1 - 1) d (r + h / 2) z (h / 2) * passes (n + 1 - 1) d r (z + h / 2) (h / 2) * passes (n + 1 - 1) d (r + h / 2) (z + h / 2) (h / 2)) = 1
    by_cases h1 : 0 < lowW d r z h ∧ cE d ≤ lowAll d r z h
    --> h1 : 0 < lowW d r z h ∧ cE d ≤ lowAll d r z h
    · exact leaf r z h x c h1
    --> h1 : ¬(0 < lowW d r z h ∧ cE d ≤ lowAll d r z h)
    · rw [if_neg h1, if_neg (Nat.succ_ne_zero n)] at hp
      --> hp : passes (n + 1 - 1) d r z (h / 2) * passes (n + 1 - 1) d (r + h / 2) z (h / 2) * passes (n + 1 - 1) d r (z + h / 2) (h / 2) * passes (n + 1 - 1) d (r + h / 2) (z + h / 2) (h / 2) = 1
      rw [Nat.add_sub_cancel] at hp
      --> hp : passes n d r z (h / 2) * passes n d (r + h / 2) z (h / 2) * passes n d r (z + h / 2) (h / 2) * passes n d (r + h / 2) (z + h / 2) (h / 2) = 1
      have one {a b : ℕ} (h : a * b = 1) : a = 1 ∧ b = 1 :=
        ⟨Nat.dvd_one.1 ⟨b, h.symm⟩, Nat.dvd_one.1 ⟨a, by rw [mul_comm, h]⟩⟩
      obtain ⟨hp, p4⟩ := one hp
      --> hp : passes n d r z (h / 2) * passes n d (r + h / 2) z (h / 2) * passes n d r (z + h / 2) (h / 2) = 1
      --> p4 : passes n d (r + h / 2) (z + h / 2) (h / 2) = 1
      obtain ⟨hp, p3⟩ := one hp
      --> hp : passes n d r z (h / 2) * passes n d (r + h / 2) z (h / 2) = 1
      --> p3 : passes n d r (z + h / 2) (h / 2) = 1
      obtain ⟨p1, p2⟩ := one hp
      --> p1 : passes n d r z (h / 2) = 1;  p2 : passes n d (r + h / 2) z (h / 2) = 1
      have h0 : 0 ≤ h / 2 := by linarith [c.h0]
      have r0 := c.r0
      --> r0 : 0 ≤ r
      have hi : x 0 ^ 2 + x 1 ^ 2 ≤ (r + h / 2 + h / 2) ^ 2 := by convert c.hi using 2; /-> ⊢ r + h / 2 + h / 2 = r + h -/ ring
      have ri : x 2 ≤ z + h / 2 + h / 2 := by linarith [c.right]
      rcases le_total (x 0 ^ 2 + x 1 ^ 2) ((r + h / 2) ^ 2) with a | a <;> rcases le_total (x 2) (z + h / 2) with b | b
      --> a : x.ofLp 0 ^ 2 + x.ofLp 1 ^ 2 ≤ (r + h / 2) ^ 2;  b : x.ofLp 2 ≤ z + h / 2
      · exact ih _ _ _ p1 x ⟨r0, h0, c.lo, a, c.left, b⟩
      --> a : x.ofLp 0 ^ 2 + x.ofLp 1 ^ 2 ≤ (r + h / 2) ^ 2;  b : z + h / 2 ≤ x.ofLp 2
      · exact ih _ _ _ p3 x ⟨r0, h0, c.lo, a, b, ri⟩
      --> a : (r + h / 2) ^ 2 ≤ x.ofLp 0 ^ 2 + x.ofLp 1 ^ 2;  b : x.ofLp 2 ≤ z + h / 2
      · exact ih _ _ _ p2 x ⟨by linarith, h0, a, hi, c.left, b⟩
      --> a : (r + h / 2) ^ 2 ≤ x.ofLp 0 ^ 2 + x.ofLp 1 ^ 2;  b : z + h / 2 ≤ x.ofLp 2
      · exact ih _ _ _ p4 x ⟨by linarith, h0, a, hi, b, ri⟩

theorem covered (g : Good d) (n : ℕ)
    (H : ∀ j : ℕ, j < 128 → ∀ i : ℕ, i < 64 → passes n d ((i : ℝ) / 2) ((j : ℝ) / 2 - 32) (1 / 2) = 1)
    (h1 : x 0 ^ 2 + x 1 ^ 2 < 32 ^ 2) (h2 : |x 2| < 32) :
    0 < wf 3 (cA d) (cB d) (fun i => ax (cZ d i)) x ∧
    ((∀ i < 3, 0 < ‖x - ax (cZ d i)‖) → 0 < ‖x - ax (cOld d)‖ → cE d ≤ total d x) := by
  set p := √(x 0 ^ 2 + x 1 ^ 2) with hp
  have p0 : 0 ≤ p := sqrt_nonneg _
  have pp : p ^ 2 = x 0 ^ 2 + x 1 ^ 2 := sq_sqrt (by positivity)
  have p1 : p < 32 := by rw [hp, sqrt_lt' (by norm_num)]; /-> ⊢ x.ofLp 0 ^ 2 + x.ofLp 1 ^ 2 < 32 ^ 2 -/ exact h1
  obtain ⟨h3, h4⟩ := abs_lt.1 h2
  --> h3 : -32 < x.ofLp 2;  h4 : x.ofLp 2 < 32
  have z0 : 0 ≤ 2 * (x 2 + 32) := by linarith
  have a1 := Nat.floor_le (show 0 ≤ 2 * p by positivity)
  --> a1 : ↑⌊2 * p⌋₊ ≤ 2 * p
  have a2 := Nat.lt_floor_add_one (2 * p)
  --> a2 : 2 * p < ↑⌊2 * p⌋₊ + 1
  have b1 := Nat.floor_le z0
  --> b1 : ↑⌊2 * (x.ofLp 2 + 32)⌋₊ ≤ 2 * (x.ofLp 2 + 32)
  have b2 := Nat.lt_floor_add_one (2 * (x 2 + 32))
  --> b2 : 2 * (x.ofLp 2 + 32) < ↑⌊2 * (x.ofLp 2 + 32)⌋₊ + 1
  have c1 : ⌊2 * (x 2 + 32)⌋₊ < 128 := (Nat.floor_lt z0).2 (by rw [Nat.cast_ofNat]; /-> ⊢ 2 * (x.ofLp 2 + 32) < 128 -/ linarith)
  have c2 : ⌊2 * p⌋₊ < 64 := (Nat.floor_lt (show 0 ≤ 2 * p by positivity)).2 (by rw [Nat.cast_ofNat]; /-> ⊢ 2 * p < 64 -/ linarith)
  refine passes_spec g n _ _ _ (H ⌊2 * (x 2 + 32)⌋₊ c1 ⌊2 * p⌋₊ c2) x ⟨by positivity, by norm_num, ?_, ?_, by linarith, by linarith⟩
  --> ⊢ (↑⌊2 * p⌋₊ / 2) ^ 2 ≤ x.ofLp 0 ^ 2 + x.ofLp 1 ^ 2
  · rw [← pp]; /-> ⊢ (↑⌊2 * p⌋₊ / 2) ^ 2 ≤ p ^ 2 -/ exact pow_le_pow_left₀ (by positivity) (by linarith) 2
  --> ⊢ x.ofLp 0 ^ 2 + x.ofLp 1 ^ 2 ≤ (↑⌊2 * p⌋₊ / 2 + 1 / 2) ^ 2
  · rw [← pp]; /-> ⊢ p ^ 2 ≤ (↑⌊2 * p⌋₊ / 2 + 1 / 2) ^ 2 -/ exact pow_le_pow_left₀ p0 (by linarith) 2

/-- A Gaussian times a polynomial, far away. -/
theorem poly_gauss {a c s : ℝ} (ha : 0 < a) (hc : 0 ≤ c) (hs : 24 ^ 2 ≤ s) :
    (1 + c * s) * exp (-a * s) ≤ (1 + 2 * c / a) * exp (-a * 288) := by
  have e : exp (-a * s) = exp (-(a * s / 2)) * exp (-(a * s / 2)) := by rw [← exp_add]; /-> ⊢ rexp (-a * s) = rexp (-(a * s / 2) + -(a * s / 2)) -/ ring_nf
  have h1 : exp (-(a * s / 2)) ≤ exp (-a * 288) := exp_le_exp.2 (by nlinarith)
  have h0 : 0 ≤ s := le_trans (by norm_num) hs
  have h2 : (a * s / 2) * exp (-(a * s / 2)) ≤ 1 := by
    have := add_one_le_exp (a * s / 2)
    --> this : a * s / 2 + 1 ≤ rexp (a * s / 2)
    rw [exp_neg, ← div_eq_mul_inv, div_le_one (exp_pos _)]; /-> ⊢ a * s / 2 ≤ rexp (a * s / 2) -/ linarith
  have h3 : exp (-(a * s / 2)) ≤ 1 := exp_le_one_iff.2 (by have := mul_nonneg ha.le h0; /-> this : 0 ≤ a * s  ⊢ -(a * s / 2) ≤ 0 -/ linarith)
  have h4 : (1 + c * s) * exp (-(a * s / 2)) ≤ 1 + 2 * c / a := by
    have : c * s * exp (-(a * s / 2)) = 2 * c / a * ((a * s / 2) * exp (-(a * s / 2))) := by field_simp
    rw [add_mul, this]
    --> ⊢ 1 * rexp (-(a * s / 2)) + 2 * c / a * (a * s / 2 * rexp (-(a * s / 2))) ≤ 1 + 2 * c / a
    have := mul_le_mul_of_nonneg_left h2 (show 0 ≤ 2 * c / a by positivity)
    --> this : 2 * c / a * (a * s / 2 * rexp (-(a * s / 2))) ≤ 2 * c / a * 1
    linarith
  rw [e, ← mul_assoc]
  --> ⊢ (1 + c * s) * rexp (-(a * s / 2)) * rexp (-(a * s / 2)) ≤ (1 + 2 * c / a) * rexp (-a * 288)
  exact mul_le_mul h4 h1 (exp_pos _).le (by positivity)

theorem far_le (g : Good d) (hZ : ∀ i < 3, |cZ d i| ≤ 8) (hP : ∀ j < cM, |cP d j| ≤ 8) (hR : ∀ k < cK, |cR d k| ≤ 8)
    (hx : 32 ^ 2 ≤ x 0 ^ 2 + x 1 ^ 2 ∨ 32 ≤ |x 2|) (F : outW d < 1) :
    0 < wf 3 (cA d) (cB d) (fun i => ax (cZ d i)) x ∧ outAll d ≤ total d x := by
  have S {q : ℝ} (hq : |q| ≤ 8) : 24 ^ 2 ≤ ‖x - ax q‖ ^ 2 := by
    rw [sq_ax]
    --> ⊢ 24 ^ 2 ≤ x.ofLp 0 ^ 2 + x.ofLp 1 ^ 2 + (x.ofLp 2 - q) ^ 2
    rcases hx with h | h
    --> h : 32 ^ 2 ≤ x.ofLp 0 ^ 2 + x.ofLp 1 ^ 2
    · nlinarith [sq_nonneg (x 2 - q)]
    --> h : 32 ≤ |x.ofLp 2|
    · have : 24 ≤ |x 2 - q| := by linarith [abs_sub_abs_le_abs_sub (x 2) q]
      have := pow_le_pow_left₀ (by norm_num) this 2
      --> this : 24 ^ 2 ≤ |x.ofLp 2 - q| ^ 2
      rw [sq_abs] at this
      --> this : 24 ^ 2 ≤ (x.ofLp 2 - q) ^ 2
      nlinarith [sq_nonneg (x 0), sq_nonneg (x 1)]
  have N {q : ℝ} (hq : |q| ≤ 8) : 24 ≤ ‖x - ax q‖ := by
    by_contra! h
    --> h : ‖x - ax q‖ < 24  ⊢ False
    exact absurd (S hq) (not_le.2 (pow_lt_pow_left₀ h (norm_nonneg _) two_ne_zero))
  have K (k : Fin 3) (q : ℝ) : (x k - ax q k) ^ 2 ≤ ‖x - ax q‖ ^ 2 := by
    rw [EuclideanSpace.real_norm_sq_eq]
    --> ⊢ (x.ofLp k - (ax q).ofLp k) ^ 2 ≤ ∑ i, (x - ax q).ofLp i ^ 2
    exact Finset.single_le_sum (f := fun i => (x - ax q) i ^ 2) (fun i _ => sq_nonneg _) (Finset.mem_univ k)
  have K1 (k : Fin 3) (q : ℝ) : |x k - ax q k| ≤ 1 + ‖x - ax q‖ ^ 2 := by
    have := K k q
    --> this : (x.ofLp k - (ax q).ofLp k) ^ 2 ≤ ‖x - ax q‖ ^ 2
    rw [← sq_abs] at this
    --> this : |x.ofLp k - (ax q).ofLp k| ^ 2 ≤ ‖x - ax q‖ ^ 2
    nlinarith [sq_nonneg (|x k - ax q k| - 1)]
  have W : ∑ i ∈ Finset.range 3, cA d i * exp (-(2 * cB d i) * ‖x - ax (cZ d i)‖ ^ 2) ≤ outW d := by
    unfold outW
    --> ⊢ … ≤ ∑ i ∈ Finset.range 3, cA d i * rexp (-(2 * cB d i) * 288)
    refine Finset.sum_le_sum fun i hi => mul_le_mul_of_nonneg_left (exp_le_exp.2 ?_) (g.A i (Finset.mem_range.1 hi)).le
    --> i : ℕ;  hi : i ∈ Finset.range 3  ⊢ -(2 * cB d i) * ‖x - ax (cZ d i)‖ ^ 2 ≤ -(2 * cB d i) * 288
    nlinarith [S (hZ i (Finset.mem_range.1 hi)), g.B i (Finset.mem_range.1 hi)]
  have W0 : 0 ≤ ∑ i ∈ Finset.range 3, cA d i * exp (-(2 * cB d i) * ‖x - ax (cZ d i)‖ ^ 2) :=
    Finset.sum_nonneg fun i hi => mul_nonneg (g.A i (Finset.mem_range.1 hi)).le (exp_pos _).le
  have w0 : 0 < wf 3 (cA d) (cB d) (fun i => ax (cZ d i)) x := by unfold wf; /-> ⊢ 0 < 1 - ∑ i ∈ Finset.range 3, cA d i * rexp (-(2 * cB d i) * ‖x - (fun i => ax (cZ d i)) i‖ ^ 2) -/ linarith
  have w1 : wf 3 (cA d) (cB d) (fun i => ax (cZ d i)) x ≤ 1 := by unfold wf; /-> ⊢ 1 - ∑ i ∈ Finset.range 3, cA d i * rexp (-(2 * cB d i) * ‖x - (fun i => ax (cZ d i)) i‖ ^ 2) ≤ 1 -/ linarith
  refine ⟨w0, ?_⟩
  --> ⊢ outAll d ≤ total d x
  have G (k) : |gf cM (cF d) (cG d) (fun j => ax (cP d j)) k x| ≤ outG d := by
    unfold gf outG
    --> ⊢ |∑ j ∈ Finset.range cM, cF d j * (x.ofLp k - ((fun j => ax (cP d j)) j).ofLp k) * rexp (-cG d j * ‖x - (fun j => ax (cP d j)) j‖ ^ 2)| ≤ ∑ j ∈ Finset.range cM, |cF d j| * ((1 + 2 * (1 + 2 * cG d j) / cG d j) * rexp (-cG d j * 288))
    refine (Finset.abs_sum_le_sum_abs _ _).trans (Finset.sum_le_sum fun j hj => ?_)
    --> j : ℕ;  hj : j ∈ Finset.range cM
    --> ⊢ |cF d j * (x.ofLp k - ((fun j => ax (cP d j)) j).ofLp k) * rexp (-cG d j * ‖x - (fun j => ax (cP d j)) j‖ ^ 2)| ≤ |cF d j| * ((1 + 2 * (1 + 2 * cG d j) / cG d j) * rexp (-cG d j * 288))
    have hj := Finset.mem_range.1 hj
    --> hj : j < cM
    rw [abs_mul, abs_mul, abs_of_pos (exp_pos _), mul_assoc]
    --> ⊢ |cF d j| * (|x.ofLp k - ((fun j => ax (cP d j)) j).ofLp k| * …) ≤ …
    refine mul_le_mul_of_nonneg_left (le_trans ?_ (poly_gauss (g.G j hj) (c := 1 + 2 * cG d j) (by linarith [g.G j hj])
      (S (hP j hj)))) (abs_nonneg _)
    --> ⊢ … * … ≤ (1 + (1 + 2 * cG d j) * ‖x - ax (cP d j)‖ ^ 2) * rexp (-cG d j * ‖x - ax (cP d j)‖ ^ 2)
    refine mul_le_mul_of_nonneg_right ?_ (exp_pos _).le
    --> ⊢ |x.ofLp k - ((fun j => ax (cP d j)) j).ofLp k| ≤ 1 + (1 + 2 * cG d j) * ‖x - ax (cP d j)‖ ^ 2
    nlinarith [K1 k (cP d j), mul_nonneg (g.G j hj).le (sq_nonneg ‖x - ax (cP d j)‖)]
  have D (k) : |dg cM (cF d) (cG d) (fun j => ax (cP d j)) k x| ≤ outG d := by
    unfold dg outG
    --> ⊢ |∑ j ∈ Finset.range cM, cF d j * (1 - 2 * cG d j * (x.ofLp k - ((fun j => ax (cP d j)) j).ofLp k) ^ 2) * rexp (-cG d j * ‖x - (fun j => ax (cP d j)) j‖ ^ 2)| ≤ ∑ j ∈ Finset.range cM, |cF d j| * ((1 + 2 * (1 + 2 * cG d j) / cG d j) * rexp (-cG d j * 288))
    refine (Finset.abs_sum_le_sum_abs _ _).trans (Finset.sum_le_sum fun j hj => ?_)
    --> j : ℕ;  hj : j ∈ Finset.range cM
    --> ⊢ |cF d j * (1 - 2 * cG d j * (x.ofLp k - ((fun j => ax (cP d j)) j).ofLp k) ^ 2) * rexp (-cG d j * ‖x - (fun j => ax (cP d j)) j‖ ^ 2)| ≤ |cF d j| * ((1 + 2 * (1 + 2 * cG d j) / cG d j) * rexp (-cG d j * 288))
    have hj := Finset.mem_range.1 hj
    --> hj : j < cM
    rw [abs_mul, abs_mul, abs_of_pos (exp_pos _), mul_assoc]
    --> ⊢ |cF d j| * (|1 - …| * …) ≤ …
    refine mul_le_mul_of_nonneg_left (le_trans ?_ (poly_gauss (g.G j hj) (c := 1 + 2 * cG d j) (by linarith [g.G j hj])
      (S (hP j hj)))) (abs_nonneg _)
    --> ⊢ … * … ≤ (1 + (1 + 2 * cG d j) * ‖x - ax (cP d j)‖ ^ 2) * rexp (-cG d j * ‖x - ax (cP d j)‖ ^ 2)
    refine mul_le_mul_of_nonneg_right (abs_le.2 ?_) (exp_pos _).le
    --> ⊢ -… ≤ 1 - 2 * cG d j * (x.ofLp k - ((fun j => ax (cP d j)) j).ofLp k) ^ 2 ∧ 1 - 2 * cG d j * (x.ofLp k - ((fun j => ax (cP d j)) j).ofLp k) ^ 2 ≤ 1 + (1 + 2 * cG d j) * ‖x - ax (cP d j)‖ ^ 2
    have h1 := mul_le_mul_of_nonneg_left (K k (cP d j)) (g.G j hj).le
    --> h1 : cG d j * (x.ofLp k - (ax (cP d j)).ofLp k) ^ 2 ≤ cG d j * ‖x - ax (cP d j)‖ ^ 2
    have h2 := mul_nonneg (g.G j hj).le (sq_nonneg (x k - ax (cP d j) k))
    --> h2 : 0 ≤ cG d j * (x.ofLp k - (ax (cP d j)).ofLp k) ^ 2
    constructor <;> nlinarith [sq_nonneg ‖x - ax (cP d j)‖]
  have V (k) : |dw 3 (cA d) (cB d) (fun i => ax (cZ d i)) k x| ≤ outV d := by
    unfold dw outV
    --> ⊢ |∑ i ∈ Finset.range 3, 4 * cB d i * cA d i * (x.ofLp k - ((fun i => ax (cZ d i)) i).ofLp k) * rexp (-(2 * cB d i) * ‖x - (fun i => ax (cZ d i)) i‖ ^ 2)| ≤ ∑ i ∈ Finset.range 3, 4 * cB d i * cA d i * ((1 + 1 / cB d i) * rexp (-(2 * cB d i) * 288))
    refine (Finset.abs_sum_le_sum_abs _ _).trans (Finset.sum_le_sum fun i hi => ?_)
    --> i : ℕ;  hi : i ∈ Finset.range 3
    --> ⊢ |4 * cB d i * cA d i * (x.ofLp k - ((fun i => ax (cZ d i)) i).ofLp k) * rexp (-(2 * cB d i) * ‖x - (fun i => ax (cZ d i)) i‖ ^ 2)| ≤ 4 * cB d i * cA d i * ((1 + 1 / cB d i) * rexp (-(2 * cB d i) * 288))
    have hi := Finset.mem_range.1 hi
    --> hi : i < 3
    have hb := g.B i hi
    --> hb : 0 < cB d i
    rw [abs_mul, abs_mul, abs_of_pos (exp_pos _), mul_assoc, abs_of_nonneg (by have := g.A i hi; /-> this : 0 < cA d i  ⊢ 0 ≤ 4 * cB d i * cA d i -/ positivity)]
    --> ⊢ 4 * cB d i * cA d i * (|x.ofLp k - ((fun i => ax (cZ d i)) i).ofLp k| * …) ≤ …
    refine mul_le_mul_of_nonneg_left (le_trans ?_ (le_of_le_of_eq (poly_gauss (a := 2 * cB d i) (c := 1) (by positivity) zero_le_one
      (S (hZ i hi))) (by rw [show 2 * 1 / (2 * cB d i) = 1 / cB d i by field_simp]))) (by have := g.A i hi; positivity)
    --> ⊢ … * … ≤ (1 + 1 * ‖x - ax (cZ d i)‖ ^ 2) * rexp (-(2 * cB d i) * ‖x - ax (cZ d i)‖ ^ 2)
    refine mul_le_mul_of_nonneg_right ?_ (exp_pos _).le
    --> ⊢ |x.ofLp k - ((fun i => ax (cZ d i)) i).ofLp k| ≤ 1 + 1 * ‖x - ax (cZ d i)‖ ^ 2
    linarith [K1 k (cZ d i)]
  have gn : -(3 * (outV d * outG d + outG d + outG d ^ 2)) ≤ gain' d x := by
    have (k : Fin 3) : -(outV d * outG d + outG d + outG d ^ 2) ≤
        dw 3 (cA d) (cB d) (fun i => ax (cZ d i)) k x * gf cM (cF d) (cG d) (fun j => ax (cP d j)) k x +
        wf 3 (cA d) (cB d) (fun i => ax (cZ d i)) x * dg cM (cF d) (cG d) (fun j => ax (cP d j)) k x -
        wf 3 (cA d) (cB d) (fun i => ax (cZ d i)) x * gf cM (cF d) (cG d) (fun j => ax (cP d j)) k x ^ 2 := by
      have h1 := mul_le_mul (V k) (G k) (abs_nonneg _) ((abs_nonneg _).trans (V k))
      --> h1 : |dw 3 (cA d) (cB d) (fun i => ax (cZ d i)) k x| * |gf cM (cF d) (cG d) (fun j => ax (cP d j)) k x| ≤ outV d * outG d
      rw [← abs_mul] at h1
      --> h1 : |… * …| ≤ outV d * outG d
      have h2 := mul_le_mul w1 (D k) (abs_nonneg _) zero_le_one
      --> h2 : wf 3 (cA d) (cB d) (fun i => ax (cZ d i)) x * |dg cM (cF d) (cG d) (fun j => ax (cP d j)) k x| ≤ 1 * outG d
      nth_rewrite 1 [← abs_of_pos w0] at h2
      --> h2 : |wf 3 (cA d) (cB d) (fun i => ax (cZ d i)) x| * |dg cM (cF d) (cG d) (fun j => ax (cP d j)) k x| ≤ 1 * outG d
      rw [← abs_mul] at h2
      --> h2 : |wf 3 (cA d) (cB d) (fun i => ax (cZ d i)) x * dg cM (cF d) (cG d) (fun j => ax (cP d j)) k x| ≤ 1 * outG d
      have h3 := pow_le_pow_left₀ (abs_nonneg _) (G k) 2
      --> h3 : |gf cM (cF d) (cG d) (fun j => ax (cP d j)) k x| ^ 2 ≤ outG d ^ 2
      rw [sq_abs] at h3
      --> h3 : gf cM (cF d) (cG d) (fun j => ax (cP d j)) k x ^ 2 ≤ outG d ^ 2
      have h4 := mul_le_mul w1 h3 (sq_nonneg _) zero_le_one
      --> h4 : wf 3 (cA d) (cB d) (fun i => ax (cZ d i)) x * gf cM (cF d) (cG d) (fun j => ax (cP d j)) k x ^ 2 ≤ 1 * outG d ^ 2
      linarith [neg_abs_le (dw 3 (cA d) (cB d) (fun i => ax (cZ d i)) k x * gf cM (cF d) (cG d) (fun j => ax (cP d j)) k x),
        neg_abs_le (wf 3 (cA d) (cB d) (fun i => ax (cZ d i)) x * dg cM (cF d) (cG d) (fun j => ax (cP d j)) k x)]
    have := Finset.sum_le_sum fun k (_ : k ∈ Finset.univ) => this k
    --> this : ∑ i, … ≤ ∑ i, (dw 3 (cA d) (cB d) (fun i => ax (cZ d i)) i x * gf cM (cF d) (cG d) (fun j => ax (cP d j)) i x + … * dg cM (cF d) (cG d) (fun j => ax (cP d j)) i x - … * gf cM (cF d) (cG d) (fun j => ax (cP d j)) i x ^ 2)
    simp only [Finset.sum_const, Finset.card_univ, Fintype.card_fin, nsmul_eq_mul] at this
    --> this : ↑3 * -(outV d * outG d + outG d + outG d ^ 2) ≤ ∑ i, (dw 3 (cA d) (cB d) (fun i => ax (cZ d i)) i x * gf cM (cF d) (cG d) (fun j => ax (cP d j)) i x + wf 3 (cA d) (cB d) (fun i => ax (cZ d i)) x * dg cM (cF d) (cG d) (fun j => ax (cP d j)) i x - wf 3 (cA d) (cB d) (fun i => ax (cZ d i)) x * gf cM (cF d) (cG d) (fun j => ax (cP d j)) i x ^ 2)
    refine le_trans (le_of_eq ?_) this
    --> ⊢ -(3 * (outV d * outG d + outG d + outG d ^ 2)) = ↑3 * -(outV d * outG d + outG d + outG d ^ 2)
    push_cast; /-> ⊢ -(3 * (outV d * outG d + outG d + outG d ^ 2)) = 3 * -(outV d * outG d + outG d + outG d ^ 2) -/ ring
  have gp : ∑ i ∈ Finset.range 3, (-(cCharge d i / 24) - cA d i * (cN d i ^ 2 / 8 + 3 * cB d i)* exp (-(2 * cB d i) * 288)) ≤
      -(∑ i ∈ Finset.range 3, cCharge d i / ‖x - ax (cZ d i)‖) + gaps 3 (cA d) (cB d) (fun i => ax (cZ d i)) (cN d) x := by
    rw [gaps_eq g fun i hi => lt_of_lt_of_le (by norm_num) (N (hZ i hi))]
    --> ⊢ … ≤ ∑ i ∈ Finset.range 3, (-(cCharge d i * ((1 - rexp (-(2 * cB d i) * ‖x - ax (cZ d i)‖ ^ 2)) / ‖x - ax (cZ d i)‖)) + cA d i * rexp (-(2 * cB d i) * ‖x - ax (cZ d i)‖ ^ 2) * (2 * cB d i ^ 2 * ‖x - ax (cZ d i)‖ ^ 2 - 3 * cB d i - cN d i ^ 2 / 8))
    refine Finset.sum_le_sum fun i hi => ?_
    --> i : ℕ;  hi : i ∈ Finset.range 3  ⊢ -(cCharge d i / 24) - … ≤ … + …
    have hi := Finset.mem_range.1 hi
    --> hi : i < 3
    have e0 := exp_pos (-(2 * cB d i) * ‖x - ax (cZ d i)‖ ^ 2)
    --> e0 : 0 < rexp (-(2 * cB d i) * ‖x - ax (cZ d i)‖ ^ 2)
    have h1 : (1 - exp (-(2 * cB d i) * ‖x - ax (cZ d i)‖ ^ 2)) / ‖x - ax (cZ d i)‖ ≤ 1 / 24 :=
      div_le_div₀ zero_le_one (by linarith) (by norm_num) (N (hZ i hi))
    have h2 := mul_le_mul_of_nonneg_left h1 (g.Z i hi).le
    --> h2 : cCharge d i * ((1 - rexp (-(2 * cB d i) * ‖x - ax (cZ d i)‖ ^ 2)) / ‖x - ax (cZ d i)‖) ≤ cCharge d i * (1 / 24)
    have h3 : exp (-(2 * cB d i) * ‖x - ax (cZ d i)‖ ^ 2) ≤ exp (-(2 * cB d i) * 288) :=
      exp_le_exp.2 (by nlinarith [S (hZ i hi), g.B i hi])
    have hb := g.B i hi
    --> hb : 0 < cB d i
    have h4 := mul_le_mul_of_nonneg_left h3 (show 0 ≤ cA d i * (cN d i ^ 2 / 8 + 3 * cB d i) by have := g.A i hi; /-> this : 0 < cA d i -/ positivity)
    --> h4 : cA d i * (cN d i ^ 2 / 8 + 3 * cB d i) * rexp (-(2 * cB d i) * ‖x - ax (cZ d i)‖ ^ 2) ≤ cA d i * (cN d i ^ 2 / 8 + 3 * cB d i) * rexp (-(2 * cB d i) * 288)
    have h5 : 0 ≤ cA d i * exp (-(2 * cB d i) * ‖x - ax (cZ d i)‖ ^ 2) * (2 * cB d i ^ 2 * ‖x - ax (cZ d i)‖ ^ 2) := by
      have := g.A i hi; positivity
    linarith
  have sf : ∑ k ∈ Finset.range cK, min 0 (cQ d k) / 24 ≤
      ∑ k ∈ Finset.range cK, cQ d k * softCoulomb (1 / √(cOmega d + cV d k)) ‖x - ax (cR d k)‖ := by
    refine Finset.sum_le_sum fun k hk => ?_
    --> k : ℕ;  hk : k ∈ Finset.range cK
    --> ⊢ min 0 (cQ d k) / 24 ≤ cQ d k * softCoulomb (1 / √(cOmega d + cV d k)) ‖x - ax (cR d k)‖
    have hn := N (hR k (Finset.mem_range.1 hk))
    --> hn : 24 ≤ ‖x - ax (cR d k)‖
    have s0 := softCoulomb_nonneg (μ := 1 / √(cOmega d + cV d k)) (by positivity) ‖x - ax (cR d k)‖
    --> s0 : 0 ≤ softCoulomb (1 / √(cOmega d + cV d k)) ‖x - ax (cR d k)‖
    have s1 : softCoulomb (1 / √(cOmega d + cV d k)) ‖x - ax (cR d k)‖ ≤ 1 / 24 :=
      (softCoulomb_le _ (by linarith)).trans (one_div_le_one_div_of_le (by norm_num) hn)
    rcases le_total 0 (cQ d k) with h | h
    --> h : 0 ≤ cQ d k
    · rw [min_eq_left h, zero_div]; /-> ⊢ 0 ≤ cQ d k * softCoulomb (1 / √(cOmega d + cV d k)) ‖x - ax (cR d k)‖ -/ positivity
    --> h : cQ d k ≤ 0
    · rw [min_eq_right h, div_eq_mul_one_div]; /-> ⊢ cQ d k * (1 / 24) ≤ cQ d k * softCoulomb (1 / √(cOmega d + cV d k)) ‖x - ax (cR d k)‖ -/ exact mul_le_mul_of_nonpos_left s1 h
  have an : 0 ≤ cAnti d / ‖x - ax (cOld d)‖ := div_nonneg g.anti (norm_nonneg _)
  have sk := mul_le_mul_of_nonneg_left (sub_le_sub_right sf (1 / √(2 * π * cOmega d))) g.kappa
  --> sk : cKappa d * (∑ k ∈ Finset.range cK, min 0 (cQ d k) / 24 - 1 / √(2 * π * cOmega d)) ≤ cKappa d * (∑ k ∈ Finset.range cK, cQ d k * softCoulomb (1 / √(cOmega d + cV d k)) ‖x - ax (cR d k)‖ - 1 / √(2 * π * cOmega d))
  unfold outAll total pot
  linarith
end LB
end

-- Module Many
section
open QM Real Numerics
namespace LB

/-- One electron of the remainder. -/
theorem one_cell {d : ℕ} (g : Good d) (n : ℕ)
    (H : ∀ j : ℕ, j < 128 → ∀ i : ℕ, i < 64 → passes n d ((i : ℝ) / 2) ((j : ℝ) / 2 - 32) (1 / 2) = 1)
    (hZ : ∀ i < 3, |cZ d i| ≤ 8) (hP : ∀ j < cM, |cP d j| ≤ 8) (hR : ∀ k < cK, |cR d k| ≤ 8)
    (F : outW d < 1) (F' : cE d ≤ outAll d) {u : Space → ℝ} (hu : Test u) :
    cE d * ∫ x, u x ^ 2 ≤ form₁ (pot d) u u + ∑ i ∈ Finset.range 3, 3 * cN d i ^ 5 / (8 * π) *
      (∫ x, exp (-cN d i * ‖x - ax (cZ d i)‖) * chi (cA d i) (cB d i) (ax (cZ d i)) x * u x) ^ 2 := by
  have ae (q : ℝ) : ∀ᵐ x : Space, 0 < ‖x - ax q‖ := by
    filter_upwards [volume.ae_ne (ax q)] with x hx
    --> x : Space;  hx : x ≠ ax q
    exact norm_pos_iff.2 (sub_ne_zero.2 hx)
  have both (x : Space) : 0 < wf 3 (cA d) (cB d) (fun i => ax (cZ d i)) x ∧
      ((∀ i < 3, 0 < ‖x - ax (cZ d i)‖) → 0 < ‖x - ax (cOld d)‖ → cE d ≤ total d x) := by
    by_cases h1 : x 0 ^ 2 + x 1 ^ 2 < 32 ^ 2
    --> h1 : x.ofLp 0 ^ 2 + x.ofLp 1 ^ 2 < 32 ^ 2
    · by_cases h2 : |x 2| < 32
      --> h2 : |x.ofLp 2| < 32
      · exact covered g n H h1 h2
      --> h2 : ¬|x.ofLp 2| < 32
      · exact (far_le g hZ hP hR (.inr (not_lt.1 h2)) F).imp_right fun h _ _ => F'.trans h
    --> h1 : ¬x.ofLp 0 ^ 2 + x.ofLp 1 ^ 2 < 32 ^ 2
    · exact (far_le g hZ hP hR (.inl (not_lt.1 h1)) F).imp_right fun h _ _ => F'.trans h
  refine one (f := cF d) (p := fun j => ax (cP d j)) (Z := cN d) (c := fun i => ax (cZ d i)) (fun i hi => div_pos (g.Z i hi) (g.A i hi)) (fun i hi => (g.A i hi).le) g.B g.G ?_ (fun x => (both x).1) ?_ hu
  --> ⊢ Weight (pot d)
  · unfold pot; /-> ⊢ Weight fun x => -∑ i ∈ Finset.range 3, cCharge d i / ‖x - ax (cZ d i)‖ + cAnti d / ‖x - ax (cOld d)‖ + cKappa d * (∑ k ∈ Finset.range cK, cQ d k * softCoulomb (1 / √(cOmega d + cV d k)) ‖x - ax (cR d k)‖ - 1 / √(2 * π * cOmega d)) -/ fun_prop
  --> ⊢ ∀ᵐ (x : Space), cE d ≤ pot d x + gaps 3 (cA d) (cB d) (fun i => ax (cZ d i)) (cN d) x + gain 3 cM (cA d) (cB d) (cF d) (cG d) (fun i => ax (cZ d i)) (fun j => ax (cP d j)) x / 2
  · filter_upwards [ae (cZ d 0), ae (cZ d 1), ae (cZ d 2), ae (cOld d)] with x h0 h1 h2 h3
    --> x : Space;  h0 : 0 < ‖x - ax (cZ d 0)‖;  h1 : 0 < ‖x - ax (cZ d 1)‖;  h2 : 0 < ‖x - ax (cZ d 2)‖
    --> h3 : 0 < ‖x - ax (cOld d)‖
    refine (both x).2 (fun i hi => ?_) h3
    --> i : ℕ;  hi : i < 3  ⊢ 0 < ‖x - ax (cZ d i)‖
    interval_cases i <;> assumption

noncomputable def charges (d : ℕ) : ℝ := ∑ k ∈ Finset.range cK, ∑ l ∈ Finset.range cK,
  cQ d k * softCoulomb (1 / √(cV d k + cV d l)) ‖ax (cR d k) - ax (cR d l)‖ * cQ d l

noncomputable def tr (d i : ℕ) : ℝ := 3 * cN d i ^ 5 / (8 * π) * (cA d i * (4 * π * (2 / (2 * cN d i) ^ 3 -
  2 * cB d i * 24 / (2 * cN d i) ^ 5 + (2 * cB d i) ^ 2 / 2 * 720 / (2 * cN d i) ^ 7 -
  (2 * cB d i) ^ 3 / 8 * 40320 / (2 * cN d i) ^ 9 + (2 * cB d i) ^ 4 / 64 * 3628800 / (2 * cN d i) ^ 11)))

/-- The remainder's energy. -/
theorem many {d : ℕ} (g : Good d) (h : ∀ u, Test u → cE d * ∫ x, u x ^ 2 ≤ form₁ (pot d) u u + ∑ i ∈ Finset.range 3, 3 * cN d i ^ 5 / (8 * π) *
      (∫ x, exp (-cN d i * ‖x - ax (cZ d i)‖) * chi (cA d i) (cB d i) (ax (cZ d i)) x * u x) ^ 2)
    {ψ : Config 14 → ℝ} (hψ : Test ψ) (hP : Pauli 7 ψ) :
    (14 * cE d - 2 * (∑ i ∈ Finset.range 3, tr d i) - cKappa d * charges d / 2) * ∫ x, ψ x ^ 2 ≤
      (∑ i, ∫ x, gradSqOf i ψ x) / 2 + ∫ x, (cKappa d * (∑ i, ∑ j ∈ Finset.Iio i, 1 / ‖x i - x j‖) +
        ∑ i, (-(∑ k ∈ Finset.range 3, cCharge d k / ‖x i - ax (cZ d k)‖) + cAnti d / ‖x i - ax (cOld d)‖)) * ψ x ^ 2 := by
  have hv : Weight (pot d) := by unfold pot; fun_prop
  have hN (i) (hi : i < 3) : 0 < cN d i := div_pos (g.Z i hi) (g.A i hi)
  have hf (i) (hi : i ∈ Finset.range 3) : Rapid fun x : Space =>
      exp (-cN d i * ‖x - ax (cZ d i)‖) * chi (cA d i) (cB d i) (ax (cZ d i)) x := by
    have h1 := hN i (Finset.mem_range.1 hi)
    --> h1 : 0 < cN d i
    have h2 := g.B i (Finset.mem_range.1 hi)
    --> h2 : 0 < cB d i
    have t1 : Trial fun x : Space => exp (-cN d i * ‖x - ax (cZ d i)‖) := by fun_prop (disch := positivity)
    have t2 : Trial (chi (cA d i) (cB d i) (ax (cZ d i))) := by unfold chi; /-> ⊢ Trial fun x => √(cA d i) * rexp (-cB d i * ‖x - ax (cZ d i)‖ ^ 2) -/ fun_prop (disch := positivity)
    fun_prop
  have fill (s : ℕ) := filling_squares (N := 14) (up := 7) s (by norm_num) hP hψ hv hf
    (fun i hi => by have := hN i (Finset.mem_range.1 hi); positivity) h
  --> fill : ∀ (s : ℕ), (↑(spinCount 14 7 s) * cE d - ∑ a ∈ Finset.range 3, 3 * cN d a ^ 5 / (8 * π) * ∫ (y : Space), (rexp (-cN d a * ‖y - ax (cZ d a)‖) * chi (cA d a) (cB d a) (ax (cZ d a)) y) ^ 2) * ∫ (x : Config 14), ψ x ^ 2 ≤ ∑ i with spin 7 i = s, ((∫ (x : Config 14), gradSqOf i ψ x) / 2 + ∫ (x : Config 14), pot d (x i) * ψ x ^ 2)
  have norm : ∑ i ∈ Finset.range 3, 3 * cN d i ^ 5 / (8 * π) *
      ∫ x, (exp (-cN d i * ‖x - ax (cZ d i)‖) * chi (cA d i) (cB d i) (ax (cZ d i)) x) ^ 2 ≤ ∑ i ∈ Finset.range 3, tr d i := by
    refine Finset.sum_le_sum fun i hi => ?_
    --> i : ℕ;  hi : i ∈ Finset.range 3
    --> ⊢ 3 * cN d i ^ 5 / (8 * π) * ∫ (x : Space), (rexp (-cN d i * ‖x - ax (cZ d i)‖) * chi (cA d i) (cB d i) (ax (cZ d i)) x) ^ 2 ≤ tr d i
    have hi := Finset.mem_range.1 hi
    --> hi : i < 3
    have h1 := hN i hi
    --> h1 : 0 < cN d i
    exact mul_le_mul_of_nonneg_left (norm_le h1 (g.A i hi).le (g.B i hi) _) (by positivity)
  have n0 : 0 ≤ ∫ x, ψ x ^ 2 := integral_nonneg fun _ => sq_nonneg _
  have A := add_spins (fill 0) (fill 1)
  rw [show spinCount 14 7 0 = 7 from rfl, show spinCount 14 7 1 = 7 from rfl, Finset.sum_add_distrib, ← Finset.sum_div] at A
  have ip (i : Fin 14) : Integrable fun x => pot d (x i) * ψ x ^ 2 := by
    have : Weight fun x : Config 14 => pot d (x i) := by unfold pot; /-> ⊢ Weight fun x => -∑ i_1 ∈ Finset.range 3, cCharge d i_1 / ‖x i - ax (cZ d i_1)‖ + cAnti d / ‖x i - ax (cOld d)‖ + cKappa d * (∑ k ∈ Finset.range cK, cQ d k * softCoulomb (1 / √(cOmega d + cV d k)) ‖x i - ax (cR d k)‖ - 1 / √(2 * π * cOmega d)) -/ fun_prop
    exact (this.mul_rapid (hψ.pow 2).rapid).integrable
  have i0 : Integrable fun x => ψ x ^ 2 := (hψ.pow 2).integrable
  have B : (∑ i, ∫ x, pot d (x i) * ψ x ^ 2) - cKappa d * charges d / 2 * ∫ x, ψ x ^ 2 ≤
      ∫ x, (cKappa d * (∑ i, ∑ j ∈ Finset.Iio i, 1 / ‖x i - x j‖) +
        ∑ i, (-(∑ k ∈ Finset.range 3, cCharge d k / ‖x i - ax (cZ d k)‖) + cAnti d / ‖x i - ax (cOld d)‖)) * ψ x ^ 2 := by
    have is := integrable_finsetSum Finset.univ fun i _ => ip i
    --> is : Integrable (fun a => ∑ i, pot d (a i) * ψ a ^ 2) volume
    rw [← integral_finsetSum _ fun i _ => ip i, ← integral_const_mul, ← integral_sub is (i0.const_mul _)]
    --> ⊢ ∫ (a : Config 14), ∑ i, pot d (a i) * ψ a ^ 2 - cKappa d * charges d / 2 * ψ a ^ 2 ≤ …
    have w : Weight fun x : Config 14 => cKappa d * (∑ i, ∑ j ∈ Finset.Iio i, 1 / ‖x i - x j‖) +
        ∑ i, (-(∑ k ∈ Finset.range 3, cCharge d k / ‖x i - ax (cZ d k)‖) + cAnti d / ‖x i - ax (cOld d)‖) := by
      refine Weight.add (Weight.const_mul (Weight.sum _ fun i _ => Weight.sum _ fun j hj => ?_) _) (by fun_prop)
      --> i : Fin 14;  x✝ : i ∈ Finset.univ;  j : Fin 14;  hj : j ∈ Finset.Iio i
      --> ⊢ Weight fun x => 1 / ‖x i - x j‖
      have : i ≠ j := (Finset.mem_Iio.1 hj).ne'
      fun_prop
    refine integral_mono_ae (is.sub (i0.const_mul _)) (w.mul_rapid (hψ.pow 2).rapid).integrable ?_
    --> ⊢ (fun a => …) ≤ᵐ[volume] fun x => …
    filter_upwards [ae_distinct] with x hx
    --> x : Config 14;  hx : ∀ (i j : Fin 14), i ≠ j → x i ≠ x j
    --> ⊢ ∑ i, pot d (x i) * ψ x ^ 2 - cKappa d * charges d / 2 * ψ x ^ 2 ≤ …
    have o := onsager_clouds x (w := fun _ => cOmega d) (fun _ => g.omega) (Finset.range cK) (cQ d) (fun k => ax (cR d k))
      (v := cV d) fun k hk => g.V k (Finset.mem_range.1 hk)
    --> o : ∑ i, (∑ a ∈ Finset.range cK, cQ d a * softCoulomb (1 / √(cOmega d + cV d a)) ‖x i - ax (cR d a)‖ - 1 / √(2 * π * cOmega d)) - (∑ a ∈ Finset.range cK, ∑ b ∈ Finset.range cK, cQ d a * softCoulomb (1 / √(cV d a + cV d b)) ‖ax (cR d a) - ax (cR d b)‖ * cQ d b) / 2 ≤ ∑ i, ∑ j < i, softCoulomb (1 / √(cOmega d + cOmega d)) ‖x i - x j‖
    have o2 : ∑ i, ∑ j ∈ Finset.Iio i, softCoulomb (1 / √(cOmega d + cOmega d)) ‖x i - x j‖ ≤
        ∑ i, ∑ j ∈ Finset.Iio i, 1 / ‖x i - x j‖ := Finset.sum_le_sum fun i _ => Finset.sum_le_sum fun j hj =>
      softCoulomb_le _ (norm_pos_iff.2 (sub_ne_zero.2 (hx i j (Finset.mem_Iio.1 hj).ne')))
    have o3 := mul_le_mul_of_nonneg_left (o.trans o2) g.kappa
    --> o3 : cKappa d * (∑ i, (∑ a ∈ Finset.range cK, cQ d a * softCoulomb (1 / √(cOmega d + cV d a)) ‖x i - ax (cR d a)‖ - 1 / √(2 * π * cOmega d)) - (∑ a ∈ Finset.range cK, ∑ b ∈ Finset.range cK, cQ d a * softCoulomb (1 / √(cV d a + cV d b)) ‖ax (cR d a) - ax (cR d b)‖ * cQ d b) / 2) ≤ cKappa d * ∑ i, ∑ j < i, 1 / ‖x i - x j‖
    rw [← Finset.sum_mul, ← sub_mul]
    --> ⊢ (∑ i, pot d (x i) - cKappa d * charges d / 2) * ψ x ^ 2 ≤ …
    refine mul_le_mul_of_nonneg_right ?_ (sq_nonneg _)
    --> ⊢ ∑ i, pot d (x i) - cKappa d * charges d / 2 ≤ … + …
    simp only [pot, Finset.sum_add_distrib, ← Finset.mul_sum]
    --> ⊢ ∑ x_1, -∑ i ∈ Finset.range 3, cCharge d i / ‖x x_1 - ax (cZ d i)‖ + ∑ x_1, cAnti d / ‖x x_1 - ax (cOld d)‖ + cKappa d * ∑ i, (∑ k ∈ Finset.range cK, cQ d k * softCoulomb (1 / √(cOmega d + cV d k)) ‖x i - ax (cR d k)‖ - 1 / √(2 * π * cOmega d)) - cKappa d * charges d / 2 ≤ … + (∑ x_1, -∑ i ∈ Finset.range 3, cCharge d i / ‖x x_1 - ax (cZ d i)‖ + ∑ x_1, cAnti d / ‖x x_1 - ax (cOld d)‖)
    rw [mul_sub, ← charges] at o3
    --> o3 : cKappa d * … - cKappa d * (charges d / 2) ≤ …
    linarith
  have C := mul_le_mul_of_nonneg_right norm n0
  --> C : (∑ i ∈ Finset.range 3, 3 * cN d i ^ 5 / (8 * π) * ∫ (x : Space), (rexp (-cN d i * ‖x - ax (cZ d i)‖) * chi (cA d i) (cB d i) (ax (cZ d i)) x) ^ 2) * ∫ (x : Config 14), ψ x ^ 2 ≤ (∑ i ∈ Finset.range 3, tr d i) * ∫ (x : Config 14), ψ x ^ 2
  push_cast at A
  linarith
end LB
end

-- Module Upper
def Upper.Facts : Prop :=
  (∀ «d» : ℕ, «d» < (2 : ℕ) → (∀ «p» : ℕ, «p» < (Numerics.«uM») → ((0 : ℝ) < (Numerics.«uA» «d» «p»)))) ∧
  (∀ «d» : ℕ, «d» < (2 : ℕ) → (∀ «i» : ℕ, «i» < (7 : ℕ) → ((0 : ℝ) < (Numerics.«uW» «d» «i» «i»)))) ∧
  (((Numerics.«uEnergy» (0 : ℕ))) < (Numerics.«uE» (0 : ℕ))) ∧
  (((Numerics.«uEnergy» (1 : ℕ))) < (Numerics.«uE» (1 : ℕ))) ∧
  True
section
open QM Real Numerics
namespace LB

noncomputable def pt (d p : ℕ) : Space := !₂[uX d p 0, uX d p 1, uX d p 2]
noncomputable def bas (d p : ℕ) : Space → ℝ := gto (uA d p) (pt d p) 0
noncomputable def geo (d : ℕ) : List (ℝ × Space) :=
  [(uZ d 0, ax (uR d 0)), (uZ d 1, ax (uR d 1)), (uZ d 2, ax (uR d 2))]

theorem prod_zero (a A b B : ℝ) : qm_product a A 0 b B 0 0 = uProd a A b B := by
  rw [qm_product, qm_expansion]; simp [uProd]

theorem over_zero (a A b B : ℝ) : qm_overlap a A 0 b B 0 = uProd a A b B * √(π / (a + b)) := by
  rw [qm_overlap, prod_zero]

theorem over_one (a A b B : ℝ) : qm_overlap a A 1 b B 1 =
    uProd a A b B * (1 / (2 * (a + b)) + b * (B - A) / (a + b) * (a * (A - B) / (a + b))) * √(π / (a + b)) := by
  have e0 (h u v : ℝ) : qm_expansion 0 0 0 h u v = 1 := by rw [qm_expansion]; /-> ⊢ (if 0 + 0 < 0 then 0 else if 0 > 0 then (if 0 = 0 then 0 else h * qm_expansion (0 - 1) 0 (0 - 1) h u v) + u * qm_expansion (0 - 1) 0 0 h u v + ↑(0 + 1) * qm_expansion (0 - 1) 0 (0 + 1) h u v else if 0 > 0 then (if 0 = 0 then 0 else h * qm_expansion 0 (0 - 1) (0 - 1) h u v) + v * qm_expansion 0 (0 - 1) 0 h u v + ↑(0 + 1) * qm_expansion 0 (0 - 1) (0 + 1) h u v else 1) = 1 -/ simp
  have e1 (h u v : ℝ) : qm_expansion 0 0 1 h u v = 0 := by rw [qm_expansion]; /-> ⊢ (if 0 + 0 < 1 then 0 else if 0 > 0 then (if 1 = 0 then 0 else h * qm_expansion (0 - 1) 0 (1 - 1) h u v) + u * qm_expansion (0 - 1) 0 1 h u v + ↑(1 + 1) * qm_expansion (0 - 1) 0 (1 + 1) h u v else if 0 > 0 then (if 1 = 0 then 0 else h * qm_expansion 0 (0 - 1) (1 - 1) h u v) + v * qm_expansion 0 (0 - 1) 1 h u v + ↑(1 + 1) * qm_expansion 0 (0 - 1) (1 + 1) h u v else 1) = 0 -/ simp
  have e2 (h u v : ℝ) : qm_expansion 0 0 2 h u v = 0 := by rw [qm_expansion]; /-> ⊢ (if 0 + 0 < 2 then 0 else if 0 > 0 then (if 2 = 0 then 0 else h * qm_expansion (0 - 1) 0 (2 - 1) h u v) + u * qm_expansion (0 - 1) 0 2 h u v + ↑(2 + 1) * qm_expansion (0 - 1) 0 (2 + 1) h u v else if 0 > 0 then (if 2 = 0 then 0 else h * qm_expansion 0 (0 - 1) (2 - 1) h u v) + v * qm_expansion 0 (0 - 1) 2 h u v + ↑(2 + 1) * qm_expansion 0 (0 - 1) (2 + 1) h u v else 1) = 0 -/ simp
  have f0 (h u v : ℝ) : qm_expansion 0 1 0 h u v = v := by rw [qm_expansion]; /-> ⊢ (if 0 + 1 < 0 then 0 else if 0 > 0 then (if 0 = 0 then 0 else h * qm_expansion (0 - 1) 1 (0 - 1) h u v) + u * qm_expansion (0 - 1) 1 0 h u v + ↑(0 + 1) * qm_expansion (0 - 1) 1 (0 + 1) h u v else if 1 > 0 then (if 0 = 0 then 0 else h * qm_expansion 0 (1 - 1) (0 - 1) h u v) + v * qm_expansion 0 (1 - 1) 0 h u v + ↑(0 + 1) * qm_expansion 0 (1 - 1) (0 + 1) h u v else 1) = v -/ simp [e0, e1]
  have f1 (h u v : ℝ) : qm_expansion 0 1 1 h u v = h := by rw [qm_expansion]; /-> ⊢ (if 0 + 1 < 1 then 0 else if 0 > 0 then (if 1 = 0 then 0 else h * qm_expansion (0 - 1) 1 (1 - 1) h u v) + u * qm_expansion (0 - 1) 1 1 h u v + ↑(1 + 1) * qm_expansion (0 - 1) 1 (1 + 1) h u v else if 1 > 0 then (if 1 = 0 then 0 else h * qm_expansion 0 (1 - 1) (1 - 1) h u v) + v * qm_expansion 0 (1 - 1) 1 h u v + ↑(1 + 1) * qm_expansion 0 (1 - 1) (1 + 1) h u v else 1) = h -/ simp [e0, e1, e2]
  have g0 (h u v : ℝ) : qm_expansion 1 1 0 h u v = u * v + h := by rw [qm_expansion]; /-> ⊢ (if 1 + 1 < 0 then 0 else if 1 > 0 then (if 0 = 0 then 0 else h * qm_expansion (1 - 1) 1 (0 - 1) h u v) + u * qm_expansion (1 - 1) 1 0 h u v + ↑(0 + 1) * qm_expansion (1 - 1) 1 (0 + 1) h u v else if 1 > 0 then (if 0 = 0 then 0 else h * qm_expansion 1 (1 - 1) (0 - 1) h u v) + v * qm_expansion 1 (1 - 1) 0 h u v + ↑(0 + 1) * qm_expansion 1 (1 - 1) (0 + 1) h u v else 1) = u * v + h -/ simp [f0, f1]
  rw [qm_overlap, qm_product, g0, uProd]; /-> ⊢ rexp (-(a * b / (a + b)) * (A - B) ^ 2) * (… + 1 / (2 * (a + b))) * √(π / (a + b)) = rexp (-(a * b / (a + b)) * (A - B) ^ 2) * (1 / (2 * (a + b)) + b * (B - A) / (a + b) * (a * (A - B) / (a + b))) * √(π / (a + b)) -/ ring

theorem slopes_zero (a A b B : ℝ) : qm_slopes a A 0 b B 0 = 4 * a * b * qm_overlap a A 1 b B 1 := by
  simp [qm_slopes]; ring

variable {d p q r s : ℕ}

theorem overlap_eq (hp : 0 < uA d p) (hq : 0 < uA d q) : ∫ x, bas d p x * bas d q x = uS d p q := by
  unfold bas
  --> ⊢ ∫ (x : Space), gto (uA d p) (pt d p) 0 x * gto (uA d q) (pt d q) 0 x = uS d p q
  rw [gto_overlap (by positivity)]
  --> ⊢ ∏ k, qm_overlap (uA d p) ((pt d p).ofLp k) (0 k) (uA d q) ((pt d q).ofLp k) (0 k) = uS d p q
  simp only [Fin.prod_univ_three, Pi.zero_apply, over_zero, uS, uK, pt]
  simp
  --> ⊢ uProd (uA d p) (uX d p 0) (uA d q) (uX d q 0) * √(π / (uA d p + uA d q)) * (uProd (uA d p) (uX d p 1) (uA d q) (uX d q 1) * √(π / (uA d p + uA d q))) * (uProd (uA d p) (uX d p 2) (uA d q) (uX d q 2) * √(π / (uA d p + uA d q))) = uProd (uA d p) (uX d p 0) (uA d q) (uX d q 0) * uProd (uA d p) (uX d p 1) (uA d q) (uX d q 1) * uProd (uA d p) (uX d p 2) (uA d q) (uX d q 2) * √(π / (uA d p + uA d q)) ^ 3
  ring

theorem slope_eq (hp : 0 < uA d p) (hq : 0 < uA d q) :
    ∑ k, (∫ x, pd (unit k) (bas d p) x * pd (unit k) (bas d q) x) / 2 =
      uA d p * uA d q / (uA d p + uA d q) * (3 - 2 * (uA d p * uA d q / (uA d p + uA d q)) *
        ((uX d p 0 - uX d q 0) ^ 2 + (uX d p 1 - uX d q 1) ^ 2 + (uX d p 2 - uX d q 2) ^ 2)) * uS d p q := by
  unfold bas
  --> ⊢ ∑ k, (∫ (x : Space), pd (unit k) (gto (uA d p) (pt d p) 0) x * pd (unit k) (gto (uA d q) (pt d q) 0) x) / 2 = …
  simp only [gto_slopes (show 0 < uA d p + uA d q by positivity)]
  --> ⊢ ∑ x, (∏ x_1, if x_1 = x then qm_slopes (uA d p) ((pt d p).ofLp x_1) (0 x_1) (uA d q) ((pt d q).ofLp x_1) (0 x_1) else qm_overlap (uA d p) ((pt d p).ofLp x_1) (0 x_1) (uA d q) ((pt d q).ofLp x_1) (0 x_1)) / 2 = …
  simp only [Fin.sum_univ_three, Fin.prod_univ_three, Pi.zero_apply, slopes_zero, over_zero, over_one, uS, uK, pt]
  simp
  have : uA d p + uA d q ≠ 0 := by positivity
  generalize √π / √(uA d p + uA d q) = t
  --> t : ℝ  ⊢ (long)
  generalize uProd _ _ _ _ = A
  --> A : ℝ  ⊢ (long)
  generalize uProd _ _ _ _ = B
  --> B : ℝ  ⊢ (long)
  generalize uProd _ _ _ _ = C
  --> C : ℝ  ⊢ (long)
  field_simp
  --> ⊢ 4 * A * B * C * (uA d p + uA d q + uA d p * uA d q * 2 * (uX d q 0 - uX d p 0) * (uX d p 0 - uX d q 0) + (uA d p + uA d q + uA d p * uA d q * 2 * (uX d q 1 - uX d p 1) * (uX d p 1 - uX d q 1)) + (uA d p + uA d q + uA d p * uA d q * 2 * (uX d q 2 - uX d p 2) * (uX d p 2 - uX d q 2))) = A * 2 ^ 2 * B * C * ((uA d p + uA d q) * 3 - uA d p * uA d q * 2 * …)
  ring

theorem nucleus_eq (hp : 0 < uA d p) (hq : 0 < uA d q) (R : ℝ) :
    ∫ x, 1 / ‖x - ax R‖ * (bas d p x * bas d q x) = 2 * π / (uA d p + uA d q) * uK d p q * boys 0 ((uA d p + uA d q) *
      (uP d p q 0 ^ 2 + uP d p q 1 ^ 2 + (uP d p q 2 - R) ^ 2)) := by
  unfold bas
  --> ⊢ ∫ (x : Space), 1 / ‖x - ax R‖ * (gto (uA d p) (pt d p) 0 x * gto (uA d q) (pt d q) 0 x) = …
  rw [gto_coulomb (by positivity)]
  --> ⊢ (2 * π / (uA d p + uA d q) * hermiteSum (uA d p) (pt d p) 0 (uA d q) (pt d q) 0 fun t => hermiteCoulomb 0 (uA d p + uA d q) t (productCentre (uA d p) (pt d p) (uA d q) (pt d q) - ax R)) = …
  simp only [hermiteSum, Pi.zero_apply, add_zero, zero_add, Finset.sum_range_one, prod_zero, hermiteCoulomb_zero, uK, uP, pt,
    productCentre, ax]
  simp
  ring

theorem repulsion_eq (hp : 0 < uA d p) (hq : 0 < uA d q) (hr : 0 < uA d r) (hs : 0 < uA d s) :
    ∫ x, ∫ y, (bas d p * bas d q) x * (bas d r * bas d s) y / ‖x - y‖ = uG d p q r s := by
  simp only [Pi.mul_apply]
  --> ⊢ ∫ (x : Space) (y : Space), bas d p x * bas d q x * (bas d r y * bas d s y) / ‖x - y‖ = uG d p q r s
  unfold bas
  --> ⊢ ∫ (x : Space) (y : Space), gto (uA d p) (pt d p) 0 x * gto (uA d q) (pt d q) 0 x * (gto (uA d r) (pt d r) 0 y * gto (uA d s) (pt d s) 0 y) / ‖x - y‖ = uG d p q r s
  rw [gto_repulsion (by positivity) (by positivity)]
  have z : (![0, 0, 0] + ![0, 0, 0] : Fin 3 → ℕ) = ![0, 0, 0] := by simp
  simp only [hermiteSum, Pi.zero_apply, add_zero, zero_add, Finset.sum_range_one, prod_zero, z, hermiteCoulomb_zero, uG, uK, uP, pt,
    productCentre]
  simp
  left
  ring

theorem upper {E : ℝ} (hA : ∀ p < uM, 0 < uA d p) (hW : ∀ i < 7, 0 < uW d i i) (h : uEnergy d < E)
    (hn : nuclearRepulsion (geo d) = uNuc d) : (molecule 14 7 (geo d)).groundEnergy < E := by
  have hb (p) (hp : p < uM) : Trial (bas d p) := by
    have := hA p hp
    --> this : 0 < uA d p
    unfold bas; /-> ⊢ Trial (gto (uA d p) (pt d p) 0) -/ fun_prop (disch := positivity)
  have orb : Orbitals 7 (combine uM (bas d) (uU d)) := orbitals_of_gramSchmidt hb (uS d) (uC d) (uW d)
    (fun p hp q hq => overlap_eq (hA p hp) (hA q hq)) (fun j _ i _ => by rw [uW]) (fun i p => by rw [uU]) hW
  obtain ⟨t, P, n⟩ := occupy_spec (N := 14) orb orb rfl
  --> t : Trial (occupy 14 7 (combine uM (bas d) (uU d)) (combine uM (bas d) (uU d)))
  --> P : Pauli 7 (occupy 14 7 (combine uM (bas d) (uU d)) (combine uM (bas d) (uU d)))
  --> n : ∫ (x : Config 14), occupy 14 7 (combine uM (bas d) (uU d)) (combine uM (bas d) (uU d)) x ^ 2 = 1
  refine (regular_molecule 14 7 (geo d)).groundEnergy_lt ((smoothable_pauli 7).admits t P) ?_
  --> ⊢ (molecule 14 7 (geo d)).energy (occupy 14 7 (combine uM (bas d) (uU d)) (combine uM (bas d) (uU d))) < E * ∫ (x : Config 14), occupy 14 7 (combine uM (bas d) (uU d)) (combine uM (bas d) (uU d)) x ^ 2
  rw [n, mul_one, ← form_self]
  --> ⊢ form (molecule 14 7 (geo d)) … (occupy 14 7 (combine uM (bas d) (uU d)) (combine uM (bas d) (uU d))) < E
  refine lt_of_eq_of_lt ?_ h
  --> ⊢ … = uEnergy d
  rw [(elements_molecule 14 7 (geo d)).density hb (P := uD d) (Q := uD d) orb orb rfl (fun p q => by rw [uD])
    (fun p q => by rw [uD]), hn, uEnergy]
  have one (p q) (hp : p < uM) (hq : q < uM) :
      form₁ (fun y => -((geo d).map fun n => n.1 / ‖y - n.2‖).sum) (bas d p) (bas d q) = uH d p q := by
    have i (R : ℝ) : Integrable fun x => 1 / ‖x - ax R‖ * (bas d p x * bas d q x) :=
      have t1 := hb p hp
      have t2 := hb q hq
      have t3 : Rapid fun x => bas d p x * bas d q x := by fun_prop
      ((show Weight fun x : Space => 1 / ‖x - ax R‖ by fun_prop).mul_rapid t3).integrable
    have i2 : Integrable fun x => uZ d 0 * (1 / ‖x - ax (uR d 0)‖ * (bas d p x * bas d q x)) +
        uZ d 1 * (1 / ‖x - ax (uR d 1)‖ * (bas d p x * bas d q x)) := ((i _).const_mul _).add ((i _).const_mul _)
    rw [form₁_eq (by simp only [geo, List.map, List.sum_cons, List.sum_nil]; fun_prop) (hb p hp) (hb q hq),
      slope_eq (hA p hp) (hA q hq)]
    --> ⊢ uA d p * uA d q / (uA d p + uA d q) * (3 - 2 * (uA d p * uA d q / (uA d p + uA d q)) * ((uX d p 0 - uX d q 0) ^ 2 + (uX d p 1 - uX d q 1) ^ 2 + (uX d p 2 - uX d q 2) ^ 2)) * uS d p q + ∫ (x : Space), -(List.map (fun n => n.1 / ‖x - n.2‖) (geo d)).sum * (bas d p x * bas d q x) = uH d p q
    have e (x : Space) : -((geo d).map fun n => n.1 / ‖x - n.2‖).sum * (bas d p x * bas d q x) =
        -(uZ d 0 * (1 / ‖x - ax (uR d 0)‖ * (bas d p x * bas d q x)) + uZ d 1 * (1 / ‖x - ax (uR d 1)‖ * (bas d p x * bas d q x)) +
          uZ d 2 * (1 / ‖x - ax (uR d 2)‖ * (bas d p x * bas d q x))) := by
      simp only [geo, List.map, List.sum_cons, List.sum_nil]; /-> ⊢ -(uZ d 0 / ‖x - ax (uR d 0)‖ + (uZ d 1 / ‖x - ax (uR d 1)‖ + (uZ d 2 / ‖x - ax (uR d 2)‖ + 0))) * (bas d p x * bas d q x) = … -/ ring
    simp only [e]
    --> ⊢ … + ∫ (x : Space), -(uZ d 0 * (1 / ‖x - ax (uR d 0)‖ * (bas d p x * bas d q x)) + uZ d 1 * (1 / ‖x - ax (uR d 1)‖ * (bas d p x * bas d q x)) + uZ d 2 * (1 / ‖x - ax (uR d 2)‖ * (bas d p x * bas d q x))) = uH d p q
    rw [integral_neg, integral_add i2 ((i _).const_mul _),
      integral_add ((i _).const_mul _) ((i _).const_mul _)]
    --> ⊢ … + -(((∫ (a : Space), uZ d 0 * (1 / ‖a - ax (uR d 0)‖ * (bas d p a * bas d q a))) + ∫ (a : Space), uZ d 1 * (1 / ‖a - ax (uR d 1)‖ * (bas d p a * bas d q a))) + ∫ (a : Space), uZ d 2 * (1 / ‖a - ax (uR d 2)‖ * (bas d p a * bas d q a))) = uH d p q
    simp only [integral_const_mul, nucleus_eq (hA p hp) (hA q hq), uH, Finset.sum_range_succ, Finset.sum_range_zero]
    ring
  congr 1
  --> ⊢ uNuc d + ∑ p ∈ Finset.range uM, ∑ q ∈ Finset.range uM, (uD d p q + uD d p q) * form₁ (fun y => -(List.map (fun n => n.1 / ‖y - n.2‖) (geo d)).sum) (bas d p) (bas d q) = uNuc d + ∑ p ∈ Finset.range uM, ∑ q ∈ Finset.range uM, 2 * uD d p q * uH d p q
  · congr 1
    --> ⊢ ∑ p ∈ Finset.range uM, ∑ q ∈ Finset.range uM, (uD d p q + uD d p q) * form₁ (fun y => -(List.map (fun n => n.1 / ‖y - n.2‖) (geo d)).sum) (bas d p) (bas d q) = ∑ p ∈ Finset.range uM, ∑ q ∈ Finset.range uM, 2 * uD d p q * uH d p q
    refine Finset.sum_congr rfl fun p hp => Finset.sum_congr rfl fun q hq => ?_
    --> p : ℕ;  hp : p ∈ Finset.range uM;  q : ℕ;  hq : q ∈ Finset.range uM  ⊢ … = 2 * uD d p q * uH d p q
    rw [one p q (Finset.mem_range.1 hp) (Finset.mem_range.1 hq)]; /-> ⊢ (uD d p q + uD d p q) * uH d p q = 2 * uD d p q * uH d p q -/ ring
  · simp only [Finset.sum_div]
    refine Finset.sum_congr rfl fun p hp => Finset.sum_congr rfl fun q hq => Finset.sum_congr rfl fun r hr =>
      Finset.sum_congr rfl fun s hs => ?_
    --> p : ℕ;  hp : p ∈ Finset.range uM;  q : ℕ;  hq : q ∈ Finset.range uM;  r : ℕ;  hr : r ∈ Finset.range uM
    --> s : ℕ;  hs : s ∈ Finset.range uM
    --> ⊢ (((uD d p q + uD d p q) * (uD d r s + uD d r s) - uD d p s * uD d q r - uD d p s * uD d q r) * ∫ (y : Space) (z : Space), (bas d p * bas d q) y * (bas d r * bas d s) z / ‖y - z‖) / 2 = (2 * uD d p q * uD d r s - uD d p s * uD d q r) * uG d p q r s
    rw [repulsion_eq (hA p (Finset.mem_range.1 hp)) (hA q (Finset.mem_range.1 hq)) (hA r (Finset.mem_range.1 hr))
      (hA s (Finset.mem_range.1 hs))]
    --> ⊢ … * uG d p q r s / 2 = …
    ring
end LB
end

-- Module Comp
section
open QM Real Numerics
namespace LB

theorem uNuc_eq {d : ℕ} (hd : d < 2) : nuclearRepulsion (geo d) = uNuc d := by
  have e (a b : ℝ) : ‖ax a - ax b‖ = |a - b| := by
    rw [← abs_of_nonneg (norm_nonneg (ax a - ax b)), ← sq_eq_sq_iff_abs_eq_abs, sq_ax]
    --> ⊢ (ax a).ofLp 0 ^ 2 + (ax a).ofLp 1 ^ 2 + ((ax a).ofLp 2 - b) ^ 2 = (a - b) ^ 2
    simp [ax]
  simp only [geo, nuclearRepulsion, List.map, List.sum_cons, List.sum_nil, e, uNuc, Finset.sum_range_succ, Finset.sum_range_zero]
  --> ⊢ uZ d 0 * uZ d 1 / |uR d 0 - uR d 1| + (uZ d 0 * uZ d 2 / |uR d 0 - uR d 2| + 0) + (uZ d 1 * uZ d 2 / |uR d 1 - uR d 2| + 0 + (0 + 0)) = 0 + 0 + (0 + uZ d 1 * uZ d 0 / |uR d 1 - uR d 0|) + (0 + uZ d 2 * uZ d 0 / |uR d 2 - uR d 0| + uZ d 2 * uZ d 1 / |uR d 2 - uR d 1|)
  rw [abs_sub_comm (uR d 0) (uR d 1), abs_sub_comm (uR d 0) (uR d 2), abs_sub_comm (uR d 1) (uR d 2)]
  --> ⊢ uZ d 0 * uZ d 1 / |uR d 1 - uR d 0| + (uZ d 0 * uZ d 2 / |uR d 2 - uR d 0| + 0) + (uZ d 1 * uZ d 2 / |uR d 2 - uR d 1| + 0 + (0 + 0)) = …
  ring

theorem cT_pos (d : ℕ) : 0 < cT d := by unfold cT; /-> ⊢ 0 < if d = 0 then 2.179 / 2.209 else 2.209 / 2.179 -/ split_ifs <;> norm_num

/-- The reference's potential, seen from the target. -/
theorem coulomb_map {d : ℕ} (hd : d < 2) (x : Config 14) :
    coulomb (geo (1 - d)) (fun i => ax (cShift d) - cT d • x i) = (1 / cT d) * ((∑ i, ∑ j ∈ Finset.Iio i, 1 / ‖x i - x j‖) -
      ∑ i, (6 / ‖x i - ax (cZ d 0)‖ + 7 / ‖x i - ax (cZ d 1)‖ + 1 / ‖x i - ax (cOld d)‖)) := by
  have t0 := cT_pos d
  --> t0 : 0 < cT d
  have n1 (a b : Space) : ‖(ax (cShift d) - cT d • a) - (ax (cShift d) - cT d • b)‖ = cT d * ‖a - b‖ := by
    rw [sub_sub_sub_cancel_left, ← smul_sub, norm_smul, norm_sub_rev, norm_eq_abs, abs_of_pos t0]
  have n2 (a : Space) (R S : ℝ) (h : cShift d - R = cT d * S) : ‖(ax (cShift d) - cT d • a) - ax R‖ = cT d * ‖a - ax S‖ := by
    have : ax (cShift d) - cT d • a - ax R = -(cT d • (a - ax S)) := by
      ext k
      --> k : Fin 3  ⊢ (ax (cShift d) - cT d • a - ax R).ofLp k = (-(cT d • (a - ax S))).ofLp k
      fin_cases k <;> simp [ax] <;> linarith
    rw [this, norm_neg, norm_smul, norm_eq_abs, abs_of_pos t0]
  have key (a : Space) : ((geo (1 - d)).map fun n => n.1 / ‖(ax (cShift d) - cT d • a) - n.2‖).sum =
      (1 / cT d) * (6 / ‖a - ax (cZ d 0)‖ + 7 / ‖a - ax (cZ d 1)‖ + 1 / ‖a - ax (cOld d)‖) := by
    interval_cases d
    --> hd : 0 < 2;  t0 : 0 < cT 0
    --> n1 : ∀ (a b : Space), ‖ax (cShift 0) - cT 0 • a - (ax (cShift 0) - cT 0 • b)‖ = cT 0 * ‖a - b‖
    --> n2 : ∀ (a : Space) (R S : ℝ), cShift 0 - R = cT 0 * S → ‖ax (cShift 0) - cT 0 • a - ax R‖ = cT 0 * ‖a - ax S‖
    --> ⊢ (List.map (fun n => n.1 / ‖ax (cShift 0) - cT 0 • a - n.2‖) (geo (1 - 0))).sum = 1 / cT 0 * (6 / ‖a - ax (cZ 0 0)‖ + 7 / ‖a - ax (cZ 0 1)‖ + 1 / ‖a - ax (cOld 0)‖)
    · simp only [geo, List.map, List.sum_cons, List.sum_nil]
      --> ⊢ uZ (1 - 0) 0 / ‖ax (cShift 0) - cT 0 • a - ax (uR (1 - 0) 0)‖ + (uZ (1 - 0) 1 / ‖ax (cShift 0) - cT 0 • a - ax (uR (1 - 0) 1)‖ + (uZ (1 - 0) 2 / ‖ax (cShift 0) - cT 0 • a - ax (uR (1 - 0) 2)‖ + 0)) = …
      rw [n2 a (uR (1 - 0) 0) (cZ 0 0) (by norm_num [cShift, cT, uR, cZ]), n2 a (uR (1 - 0) 1) (cZ 0 1) (by norm_num [cShift, cT, uR, cZ]),
        n2 a (uR (1 - 0) 2) (cOld 0) (by norm_num [cShift, cT, uR, cOld])]
      --> ⊢ uZ (1 - 0) 0 / (cT 0 * ‖a - ax (cZ 0 0)‖) + (uZ (1 - 0) 1 / (cT 0 * ‖a - ax (cZ 0 1)‖) + (uZ (1 - 0) 2 / (cT 0 * ‖a - ax (cOld 0)‖) + 0)) = …
      simp [uZ]
      --> ⊢ 6 / (cT 0 * ‖a - ax (cZ 0 0)‖) + (7 / (cT 0 * ‖a - ax (cZ 0 1)‖) + ‖a - ax (cOld 0)‖⁻¹ * (cT 0)⁻¹) = (cT 0)⁻¹ * (… + ‖a - ax (cOld 0)‖⁻¹)
      field_simp
      --> ⊢ 6 / ‖a - ax (cZ 0 0)‖ + (7 / ‖a - ax (cZ 0 1)‖ + 1 / ‖a - ax (cOld 0)‖) = … + 1 / ‖a - ax (cOld 0)‖
      ring
    --> hd : 1 < 2;  t0 : 0 < cT 1
    --> n1 : ∀ (a b : Space), ‖ax (cShift 1) - cT 1 • a - (ax (cShift 1) - cT 1 • b)‖ = cT 1 * ‖a - b‖
    --> n2 : ∀ (a : Space) (R S : ℝ), cShift 1 - R = cT 1 * S → ‖ax (cShift 1) - cT 1 • a - ax R‖ = cT 1 * ‖a - ax S‖
    --> ⊢ (List.map (fun n => n.1 / ‖ax (cShift 1) - cT 1 • a - n.2‖) (geo (1 - 1))).sum = 1 / cT 1 * (6 / ‖a - ax (cZ 1 0)‖ + 7 / ‖a - ax (cZ 1 1)‖ + 1 / ‖a - ax (cOld 1)‖)
    · simp only [geo, List.map, List.sum_cons, List.sum_nil]
      --> ⊢ uZ (1 - 1) 0 / ‖ax (cShift 1) - cT 1 • a - ax (uR (1 - 1) 0)‖ + (uZ (1 - 1) 1 / ‖ax (cShift 1) - cT 1 • a - ax (uR (1 - 1) 1)‖ + (uZ (1 - 1) 2 / ‖ax (cShift 1) - cT 1 • a - ax (uR (1 - 1) 2)‖ + 0)) = …
      rw [n2 a (uR (1 - 1) 0) (cZ 1 1) (by norm_num [cShift, cT, uR, cZ]), n2 a (uR (1 - 1) 1) (cZ 1 0) (by norm_num [cShift, cT, uR, cZ]),
        n2 a (uR (1 - 1) 2) (cOld 1) (by norm_num [cShift, cT, uR, cOld])]
      --> ⊢ uZ (1 - 1) 0 / (cT 1 * ‖a - ax (cZ 1 1)‖) + (uZ (1 - 1) 1 / (cT 1 * ‖a - ax (cZ 1 0)‖) + (uZ (1 - 1) 2 / (cT 1 * ‖a - ax (cOld 1)‖) + 0)) = …
      simp [uZ]
      --> ⊢ 7 / (cT 1 * ‖a - ax (cZ 1 1)‖) + (6 / (cT 1 * ‖a - ax (cZ 1 0)‖) + ‖a - ax (cOld 1)‖⁻¹ * (cT 1)⁻¹) = (cT 1)⁻¹ * (… + ‖a - ax (cOld 1)‖⁻¹)
      field_simp
      --> ⊢ 7 / ‖a - ax (cZ 1 1)‖ + (6 / ‖a - ax (cZ 1 0)‖ + 1 / ‖a - ax (cOld 1)‖) = … + 1 / ‖a - ax (cOld 1)‖
      ring
  unfold coulomb
  --> ⊢ ∑ i, (∑ j < i, 1 / ‖(fun i => ax (cShift d) - cT d • x i) i - (fun i => ax (cShift d) - cT d • x i) j‖ - (List.map (fun n => n.1 / ‖(fun i => ax (cShift d) - cT d • x i) i - n.2‖) (geo (1 - d))).sum) = …
  simp only [key, n1, Finset.sum_sub_distrib, ← Finset.mul_sum, mul_sub]
  --> ⊢ ∑ x_1, ∑ x_2 < x_1, 1 / (cT d * ‖x x_1 - x x_2‖) - 1 / cT d * … = 1 / cT d * ∑ i, ∑ j < i, 1 / ‖x i - x j‖ - 1 / cT d * ∑ i, (6 / ‖x i - ax (cZ d 0)‖ + 7 / ‖x i - ax (cZ d 1)‖ + 1 / ‖x i - ax (cOld d)‖)
  congr 1
  --> ⊢ ∑ x_1, ∑ x_2 < x_1, 1 / (cT d * ‖x x_1 - x x_2‖) = 1 / cT d * ∑ i, ∑ j < i, 1 / ‖x i - x j‖
  simp only [Finset.mul_sum]
  --> ⊢ ∑ x_1, ∑ x_2 < x_1, 1 / (cT d * ‖x x_1 - x x_2‖) = ∑ x_1, ∑ i < x_1, 1 / cT d * (1 / ‖x x_1 - x i‖)
  refine Finset.sum_congr rfl fun i _ => Finset.sum_congr rfl fun j _ => ?_
  --> i : Fin 14;  x✝¹ : i ∈ Finset.univ;  j : Fin 14;  x✝ : j ∈ Finset.Iio i
  --> ⊢ 1 / (cT d * ‖x i - x j‖) = 1 / cT d * (1 / ‖x i - x j‖)
  rw [one_div_mul_one_div]

theorem coulomb_own {d : ℕ} (hd : d < 2) (x : Config 14) :
    coulomb (geo d) x = (∑ i, ∑ j ∈ Finset.Iio i, 1 / ‖x i - x j‖) -
      ∑ i, (6 / ‖x i - ax (cZ d 0)‖ + 7 / ‖x i - ax (cZ d 1)‖ + 1 / ‖x i - ax (cZ d 2)‖) := by
  unfold coulomb
  --> ⊢ ∑ i, (∑ j < i, 1 / ‖x i - x j‖ - (List.map (fun n => n.1 / ‖x i - n.2‖) (geo d)).sum) = …
  rw [Finset.sum_sub_distrib]
  --> ⊢ ∑ x_1, ∑ j < x_1, 1 / ‖x x_1 - x j‖ - ∑ x_1, (List.map (fun n => n.1 / ‖x x_1 - n.2‖) (geo d)).sum = …
  congr 1
  --> ⊢ ∑ x_1, (List.map (fun n => n.1 / ‖x x_1 - n.2‖) (geo d)).sum = ∑ i, (6 / ‖x i - ax (cZ d 0)‖ + 7 / ‖x i - ax (cZ d 1)‖ + 1 / ‖x i - ax (cZ d 2)‖)
  refine Finset.sum_congr rfl fun i _ => ?_
  --> i : Fin 14;  x✝ : i ∈ Finset.univ
  --> ⊢ (List.map (fun n => n.1 / ‖x i - n.2‖) (geo d)).sum = … + 1 / ‖x i - ax (cZ d 2)‖
  interval_cases d <;> simp [geo, uZ, uR, cZ] <;> ring

theorem reference {d : ℕ} {ψ : Config 14 → ℝ} (hψ : Test ψ) (hP : Pauli 7 ψ) :
    (molecule 14 7 (geo (1 - d))).groundEnergy * ∫ x, ψ x ^ 2 ≤ (1 / cT d) ^ 2 * ((∑ i, ∫ x, gradSqOf i ψ x) / 2) +
      ∫ x, (coulomb (geo (1 - d)) (fun i => ax (cShift d) - cT d • x i) + nuclearRepulsion (geo (1 - d))) * ψ x ^ 2 := by
  have t0 := cT_pos d
  --> t0 : 0 < cT d
  set s := 1 / cT d with hs
  --> ⊢ … ≤ s ^ 2 * … + …
  have s0 : 0 < s := by positivity
  have L := (regular_molecule 14 7 (geo (1 - d))).le_groundEnergy_iff.1 le_rfl
  --> L : AtLeast (molecule 14 7 (geo (1 - d))) (molecule 14 7 (geo (1 - d))).groundEnergy
  let Q : Space ≃ₗᵢ[ℝ] Space := .neg ℝ
  have inv (y : Config 14) : (fun i => ax (cShift d) - cT d • (s • Q (y i) + s • ax (cShift d))) = y := by
    funext i
    --> i : Fin 14  ⊢ ax (cShift d) - cT d • (s • Q (y i) + s • ax (cShift d)) = y i
    simp only [Q, LinearIsometryEquiv.coe_neg, Pi.neg_apply, id, smul_add, smul_smul, hs, mul_one_div_cancel t0.ne', one_smul]
    --> ⊢ ax (cShift d) - (-y i + ax (cShift d)) = y i
    simp
  have S := similarity (N := 14) Q (s • ax (cShift d)) s0
  --> S : ∀ (ψ : Config 14 → ℝ), (∫ (x : Config 14), ψ fun i => s • Q (x i) + s • ax (cShift d)) = (∫ (x : Config 14), ψ x) / s ^ (14 * 3) ∧ (Test ψ → Test fun x => ψ fun i => s • Q (x i) + s • ax (cShift d)) ∧ ∀ (j : Fin 14) (x : Config 14), gradSqOf j (fun x => ψ fun i => s • Q (x i) + s • ax (cShift d)) x = s ^ 2 * gradSqOf j ψ fun i => s • Q (x i) + s • ax (cShift d)
  have tφ := (S ψ).2.1 hψ
  --> tφ : Test fun x => ψ fun i => s • Q (x i) + s • ax (cShift d)
  have pφ : Pauli 7 fun y : Config 14 => ψ fun i => s • Q (y i) + s • ax (cShift d) := fun i j hij h x =>
    hP i j hij h fun i => s • Q (x i) + s • ax (cShift d)
  have E := L _ tφ pφ
  --> E : (molecule 14 7 (geo (1 - d))).groundEnergy * ∫ (x : Fin 14 → Space), (ψ fun i => s • Q (x i) + s • ax (cShift d)) ^ 2 ≤ (molecule 14 7 (geo (1 - d))).energy fun x => ψ fun i => s • Q (x i) + s • ax (cShift d)
  rw [energy_eq (regular_molecule 14 7 (geo (1 - d))).weight tφ.trial] at E
  --> E : … ≤ ∑ i, (∫ (x : Config 14), gradSqOf i (fun x => …) x) / (2 * (molecule 14 7 (geo (1 - d))).mass i) + ∫ (x : Fin 14 → Space), (molecule 14 7 (geo (1 - d))).potential x * (ψ fun i => s • Q (x i) + s • ax (cShift d)) ^ 2
  have e1 := (S fun x => ψ x ^ 2).1
  --> e1 : ∫ (x : Config 14), (ψ fun i => s • Q (x i) + s • ax (cShift d)) ^ 2 = (∫ (x : Config 14), ψ x ^ 2) / s ^ (14 * 3)
  have e2 (i) := (S (gradSqOf i ψ)).1
  --> e2 : ∀ (i : Fin 14), (∫ (x : Config 14), gradSqOf i ψ fun i => s • Q (x i) + s • ax (cShift d)) = (∫ (x : Config 14), gradSqOf i ψ x) / s ^ (14 * 3)
  have e3 := (S fun x => (coulomb (geo (1 - d)) (fun i => ax (cShift d) - cT d • x i) + nuclearRepulsion (geo (1 - d))) * ψ x ^ 2).1
  --> e3 : ∫ (x : Config 14), ((coulomb (geo (1 - d)) fun i => ax (cShift d) - cT d • (fun i => s • Q (x i) + s • ax (cShift d)) i) + nuclearRepulsion (geo (1 - d))) * (ψ fun i => s • Q (x i) + s • ax (cShift d)) ^ 2 = (∫ (x : Config 14), ((coulomb (geo (1 - d)) fun i => ax (cShift d) - cT d • x i) + nuclearRepulsion (geo (1 - d))) * ψ x ^ 2) / s ^ (14 * 3)
  simp only [inv] at e3
  --> e3 : ∫ (x : Config 14), (coulomb (geo (1 - d)) x + nuclearRepulsion (geo (1 - d))) * … = …
  simp only [(S ψ).2.2, integral_const_mul, e2] at E
  --> E : … ≤ ∑ x, s ^ 2 * ((∫ (x_1 : Config 14), gradSqOf x ψ x_1) / s ^ (14 * 3)) / (2 * (molecule 14 7 (geo (1 - d))).mass x) + …
  rw [e1] at E
  --> E : … * ((∫ (x : Config 14), ψ x ^ 2) / s ^ (14 * 3)) ≤ …
  have e4 : ∫ x : Config 14, (molecule 14 7 (geo (1 - d))).potential x * (ψ fun i => s • Q (x i) + s • ax (cShift d)) ^ 2 = _ := e3
  --> e4 : ∫ (x : Config 14), (molecule 14 7 (geo (1 - d))).potential x * (ψ fun i => s • Q (x i) + s • ax (cShift d)) ^ 2 = (∫ (x : Config 14), ((coulomb (geo (1 - d)) fun i => ax (cShift d) - cT d • x i) + nuclearRepulsion (geo (1 - d))) * ψ x ^ 2) / s ^ (14 * 3)
  rw [e4] at E
  --> E : … ≤ … + (∫ (x : Config 14), ((coulomb (geo (1 - d)) fun i => ax (cShift d) - cT d • x i) + nuclearRepulsion (geo (1 - d))) * ψ x ^ 2) / s ^ (14 * 3)
  have p0 : 0 < s ^ (14 * 3) := by positivity
  have m (i : Fin 14) : (molecule 14 7 (geo (1 - d))).mass i = 1 := rfl
  simp only [m, mul_one] at E
  --> E : … ≤ ∑ x, … / 2 + …
  rw [← Finset.sum_div, ← Finset.mul_sum, ← Finset.sum_div, mul_div_assoc', mul_div_assoc', div_div, mul_comm (s ^ (14 * 3)) 2,
    ← div_div, ← add_div, div_le_div_iff_of_pos_right p0] at E
  --> E : … * ∫ (x : Config 14), ψ x ^ 2 ≤ (s ^ 2 * ∑ i, ∫ (x : Config 14), gradSqOf i ψ x) / 2 + ∫ (x : Config 14), …
  rw [← mul_div_assoc]
  --> ⊢ … ≤ (s ^ 2 * ∑ i, ∫ (x : Config 14), gradSqOf i ψ x) / 2 + …
  exact E

theorem compare {d : ℕ} (hd : d < 2) (g : Good d) (h1 : 0 < cTau d) (h2 : 0 < cEta d) {M : ℝ}
    (h : ∀ ψ : Config 14 → ℝ, Test ψ → Pauli 7 ψ → M * ∫ x, ψ x ^ 2 ≤
      (∑ i, ∫ x, gradSqOf i ψ x) / 2 + ∫ x, (cKappa d * (∑ i, ∑ j ∈ Finset.Iio i, 1 / ‖x i - x j‖) +
        ∑ i, (-(∑ k ∈ Finset.range 3, cCharge d k / ‖x i - ax (cZ d k)‖) + cAnti d / ‖x i - ax (cOld d)‖)) * ψ x ^ 2) :
    cTau d * M + cEta d * cT d ^ 2 * (molecule 14 7 (geo (1 - d))).groundEnergy + uNuc d - cEta d * cT d ^ 2 * uNuc (1 - d) ≤
      (molecule 14 7 (geo d)).groundEnergy := by
  have t0 := cT_pos d
  --> t0 : 0 < cT d
  rw [(regular_molecule 14 7 (geo d)).le_groundEnergy_iff]
  --> ⊢ AtLeast (molecule 14 7 (geo d)) (… - cEta d * cT d ^ 2 * uNuc (1 - d))
  intro ψ hψ hP
  --> ψ : (Fin 14 → Space) → ℝ;  hψ : Test ψ;  hP : (molecule 14 7 (geo d)).Allowed ψ
  --> ⊢ … * ∫ (x : Fin 14 → Space), ψ x ^ 2 ≤ (molecule 14 7 (geo d)).energy ψ
  have A := mul_le_mul_of_nonneg_left (h ψ hψ hP) h1.le
  --> A : cTau d * (M * ∫ (x : Config 14), ψ x ^ 2) ≤ cTau d * ((∑ i, ∫ (x : Config 14), gradSqOf i ψ x) / 2 + ∫ (x : Config 14), (cKappa d * ∑ i, ∑ j < i, 1 / ‖x i - x j‖ + ∑ i, (-∑ k ∈ Finset.range 3, cCharge d k / ‖x i - ax (cZ d k)‖ + cAnti d / ‖x i - ax (cOld d)‖)) * ψ x ^ 2)
  have B := mul_le_mul_of_nonneg_left (reference (d := d) hψ hP) (show 0 ≤ cEta d * cT d ^ 2 by positivity)
  --> B : cEta d * cT d ^ 2 * ((molecule 14 7 (geo (1 - d))).groundEnergy * ∫ (x : Config 14), ψ x ^ 2) ≤ cEta d * cT d ^ 2 * ((1 / cT d) ^ 2 * ((∑ i, ∫ (x : Config 14), gradSqOf i ψ x) / 2) + ∫ (x : Config 14), ((coulomb (geo (1 - d)) fun i => ax (cShift d) - cT d • x i) + nuclearRepulsion (geo (1 - d))) * ψ x ^ 2)
  rw [energy_eq (regular_molecule 14 7 (geo d)).weight hψ.trial]
  --> ⊢ … ≤ ∑ i, (∫ (x : Config 14), gradSqOf i ψ x) / (2 * (molecule 14 7 (geo d)).mass i) + ∫ (x : Fin 14 → Space), (molecule 14 7 (geo d)).potential x * ψ x ^ 2
  have m (i : Fin 14) : (molecule 14 7 (geo d)).mass i = 1 := rfl
  simp only [m, mul_one, ← Finset.sum_div]
  --> ⊢ … ≤ (∑ i, ∫ (x : Config 14), gradSqOf i ψ x) / 2 + …
  have w1 : Weight fun x : Config 14 => ∑ i, ∑ j ∈ Finset.Iio i, 1 / ‖x i - x j‖ :=
    Weight.sum _ fun i _ => Weight.sum _ fun j hj => by
      --> i : Fin 14;  x✝ : i ∈ Finset.univ;  j : Fin 14;  hj : j ∈ Finset.Iio i
      --> ⊢ Weight fun x => 1 / ‖x i - x j‖
      have : i ≠ j := (Finset.mem_Iio.1 hj).ne'
      fun_prop
  have w2 (q : ℝ) : Weight fun x : Config 14 => ∑ i, 1 / ‖x i - ax q‖ := by fun_prop
  have i1 := (w1.mul_rapid (hψ.pow 2).rapid).integrable
  --> i1 : Integrable (fun x => (∑ i, ∑ j < i, 1 / ‖x i - x j‖) * ψ x ^ 2) volume
  have i2 (q) := ((w2 q).mul_rapid (hψ.pow 2).rapid).integrable
  --> i2 : ∀ (q : ℝ), Integrable (fun x => (∑ i, 1 / ‖x i - ax q‖) * ψ x ^ 2) volume
  have i0 : Integrable fun x => ψ x ^ 2 := (hψ.pow 2).integrable
  have ex (a b c e f k : ℝ) : ∫ x : Config 14, (a * (∑ i, ∑ j ∈ Finset.Iio i, 1 / ‖x i - x j‖) + b * (∑ i, 1 / ‖x i - ax (cZ d 0)‖) +
      c * (∑ i, 1 / ‖x i - ax (cZ d 1)‖) + e * (∑ i, 1 / ‖x i - ax (cZ d 2)‖) + f * (∑ i, 1 / ‖x i - ax (cOld d)‖) + k) * ψ x ^ 2 =
      a * (∫ x, (∑ i, ∑ j ∈ Finset.Iio i, 1 / ‖x i - x j‖) * ψ x ^ 2) + b * (∫ x, (∑ i, 1 / ‖x i - ax (cZ d 0)‖) * ψ x ^ 2) +
      c * (∫ x, (∑ i, 1 / ‖x i - ax (cZ d 1)‖) * ψ x ^ 2) + e * (∫ x, (∑ i, 1 / ‖x i - ax (cZ d 2)‖) * ψ x ^ 2) +
      f * (∫ x, (∑ i, 1 / ‖x i - ax (cOld d)‖) * ψ x ^ 2) + k * ∫ x, ψ x ^ 2 := by
    simp only [← integral_const_mul]
    have j1 := i1.const_mul a
    --> j1 : Integrable (fun x => a * ((∑ i, ∑ j < i, 1 / ‖x i - x j‖) * ψ x ^ 2)) volume  ⊢ (long)
    have j2 := (i2 (cZ d 0)).const_mul b
    --> j2 : Integrable (fun x => b * ((∑ i, 1 / ‖x i - ax (cZ d 0)‖) * ψ x ^ 2)) volume  ⊢ (long)
    have j3 := (i2 (cZ d 1)).const_mul c
    --> j3 : Integrable (fun x => c * ((∑ i, 1 / ‖x i - ax (cZ d 1)‖) * ψ x ^ 2)) volume  ⊢ (long)
    have j4 := (i2 (cZ d 2)).const_mul e
    --> j4 : Integrable (fun x => e * ((∑ i, 1 / ‖x i - ax (cZ d 2)‖) * ψ x ^ 2)) volume  ⊢ (long)
    have j5 := (i2 (cOld d)).const_mul f
    --> j5 : Integrable (fun x => f * ((∑ i, 1 / ‖x i - ax (cOld d)‖) * ψ x ^ 2)) volume  ⊢ (long)
    have k1 := j1.add j2
    --> k1 : Integrable ((fun x => a * ((∑ i, ∑ j < i, 1 / ‖x i - x j‖) * ψ x ^ 2)) + fun x => b * ((∑ i, 1 / ‖x i - ax (cZ d 0)‖) * ψ x ^ 2)) volume
    --> ⊢ (long)
    have k2 := k1.add j3
    --> k2 : Integrable (((fun x => a * ((∑ i, ∑ j < i, 1 / ‖x i - x j‖) * ψ x ^ 2)) + fun x => b * ((∑ i, 1 / ‖x i - ax (cZ d 0)‖) * ψ x ^ 2)) + fun x => c * ((∑ i, 1 / ‖x i - ax (cZ d 1)‖) * ψ x ^ 2)) volume
    --> ⊢ (long)
    have k3 := k2.add j4
    --> k3 : Integrable ((((fun x => a * ((∑ i, ∑ j < i, 1 / ‖x i - x j‖) * ψ x ^ 2)) + fun x => b * ((∑ i, 1 / ‖x i - ax (cZ d 0)‖) * ψ x ^ 2)) + fun x => c * ((∑ i, 1 / ‖x i - ax (cZ d 1)‖) * ψ x ^ 2)) + fun x => e * ((∑ i, 1 / ‖x i - ax (cZ d 2)‖) * ψ x ^ 2)) volume
    --> ⊢ (long)
    have k4 := k3.add j5
    --> k4 : Integrable (((((fun x => a * ((∑ i, ∑ j < i, 1 / ‖x i - x j‖) * ψ x ^ 2)) + fun x => b * ((∑ i, 1 / ‖x i - ax (cZ d 0)‖) * ψ x ^ 2)) + fun x => c * ((∑ i, 1 / ‖x i - ax (cZ d 1)‖) * ψ x ^ 2)) + fun x => e * ((∑ i, 1 / ‖x i - ax (cZ d 2)‖) * ψ x ^ 2)) + fun x => f * ((∑ i, 1 / ‖x i - ax (cOld d)‖) * ψ x ^ 2)) volume
    --> ⊢ (long)
    refine Eq.trans ?_ (integral_add k4 (i0.const_mul k)) |>.trans ?_
    --> ⊢ … = ∫ (a_1 : Config 14), (((((fun x => a * ((∑ i, ∑ j < i, 1 / ‖x i - x j‖) * ψ x ^ 2)) + fun x => b * ((∑ i, 1 / ‖x i - ax (cZ d 0)‖) * ψ x ^ 2)) + fun x => c * ((∑ i, 1 / ‖x i - ax (cZ d 1)‖) * ψ x ^ 2)) + fun x => e * ((∑ i, 1 / ‖x i - ax (cZ d 2)‖) * ψ x ^ 2)) + fun x => f * ((∑ i, 1 / ‖x i - ax (cOld d)‖) * ψ x ^ 2)) a_1 + k * ψ a_1 ^ 2
    · congr 1; funext x; simp only [Pi.add_apply]; /-> x : Config 14  ⊢ … = … + … + … + … + … + k * ψ x ^ 2 -/ ring
    · refine congrArg (· + _) ((integral_add k3 j5).trans (congrArg (· + _) ((integral_add k2 j4).trans
        (congrArg (· + _) ((integral_add k1 j3).trans (congrArg (· + _) (integral_add j1 j2)))))))
  have A' : ∀ x : Config 14, (cKappa d * (∑ i, ∑ j ∈ Finset.Iio i, 1 / ‖x i - x j‖) +
        ∑ i, (-(∑ k ∈ Finset.range 3, cCharge d k / ‖x i - ax (cZ d k)‖) + cAnti d / ‖x i - ax (cOld d)‖)) * ψ x ^ 2 =
      (cKappa d * (∑ i, ∑ j ∈ Finset.Iio i, 1 / ‖x i - x j‖) + -cCharge d 0 * (∑ i, 1 / ‖x i - ax (cZ d 0)‖) +
      -cCharge d 1 * (∑ i, 1 / ‖x i - ax (cZ d 1)‖) + -cCharge d 2 * (∑ i, 1 / ‖x i - ax (cZ d 2)‖) +
      cAnti d * (∑ i, 1 / ‖x i - ax (cOld d)‖) + 0) * ψ x ^ 2 := fun x => by
    --> x : Config 14
    --> ⊢ (cKappa d * ∑ i, ∑ j < i, 1 / ‖x i - x j‖ + ∑ i, (-∑ k ∈ Finset.range 3, cCharge d k / ‖x i - ax (cZ d k)‖ + cAnti d / ‖x i - ax (cOld d)‖)) * ψ x ^ 2 = (cKappa d * ∑ i, ∑ j < i, 1 / ‖x i - x j‖ + -cCharge d 0 * ∑ i, 1 / ‖x i - ax (cZ d 0)‖ + -cCharge d 1 * ∑ i, 1 / ‖x i - ax (cZ d 1)‖ + -cCharge d 2 * ∑ i, 1 / ‖x i - ax (cZ d 2)‖ + cAnti d * ∑ i, 1 / ‖x i - ax (cOld d)‖ + 0) * ψ x ^ 2
    congr 1
    --> ⊢ cKappa d * ∑ i, ∑ j < i, 1 / ‖x i - x j‖ + ∑ i, (-∑ k ∈ Finset.range 3, cCharge d k / ‖x i - ax (cZ d k)‖ + cAnti d / ‖x i - ax (cOld d)‖) = cKappa d * ∑ i, ∑ j < i, 1 / ‖x i - x j‖ + -cCharge d 0 * ∑ i, 1 / ‖x i - ax (cZ d 0)‖ + -cCharge d 1 * ∑ i, 1 / ‖x i - ax (cZ d 1)‖ + -cCharge d 2 * ∑ i, 1 / ‖x i - ax (cZ d 2)‖ + cAnti d * ∑ i, 1 / ‖x i - ax (cOld d)‖ + 0
    simp only [Finset.mul_sum (a := cKappa d), Finset.mul_sum (s := Finset.univ), add_zero, ← Finset.sum_add_distrib, add_assoc]
    --> ⊢ ∑ x_1, (∑ i < x_1, cKappa d * (1 / ‖x x_1 - x i‖) + (-∑ k ∈ Finset.range 3, cCharge d k / ‖x x_1 - ax (cZ d k)‖ + cAnti d / ‖x x_1 - ax (cOld d)‖)) = ∑ x_1, (∑ i < x_1, cKappa d * (1 / ‖x x_1 - x i‖) + (-cCharge d 0 * (1 / ‖x x_1 - ax (cZ d 0)‖) + (-cCharge d 1 * (1 / ‖x x_1 - ax (cZ d 1)‖) + (-cCharge d 2 * (1 / ‖x x_1 - ax (cZ d 2)‖) + cAnti d * (1 / ‖x x_1 - ax (cOld d)‖)))))
    simp only [← Finset.mul_sum]
    --> ⊢ ∑ x_1, (cKappa d * ∑ i < x_1, 1 / ‖x x_1 - x i‖ + …) = ∑ x_1, (cKappa d * ∑ i < x_1, 1 / ‖x x_1 - x i‖ + …)
    refine Finset.sum_congr rfl fun i _ => ?_
    --> i : Fin 14;  x✝ : i ∈ Finset.univ
    --> ⊢ cKappa d * ∑ i_1 < i, 1 / ‖x i - x i_1‖ + (-∑ k ∈ Finset.range 3, cCharge d k / ‖x i - ax (cZ d k)‖ + cAnti d / ‖x i - ax (cOld d)‖) = cKappa d * ∑ i_1 < i, 1 / ‖x i - x i_1‖ + (-cCharge d 0 * (1 / ‖x i - ax (cZ d 0)‖) + (-cCharge d 1 * (1 / ‖x i - ax (cZ d 1)‖) + (-cCharge d 2 * (1 / ‖x i - ax (cZ d 2)‖) + cAnti d * (1 / ‖x i - ax (cOld d)‖))))
    simp only [Finset.sum_range_succ, Finset.sum_range_zero]; /-> ⊢ … + (-(0 + cCharge d 0 / ‖x i - ax (cZ d 0)‖ + cCharge d 1 / ‖x i - ax (cZ d 1)‖ + cCharge d 2 / ‖x i - ax (cZ d 2)‖) + cAnti d / ‖x i - ax (cOld d)‖) = … -/ ring
  have B' : ∀ x : Config 14, (coulomb (geo (1 - d)) (fun i => ax (cShift d) - cT d • x i) + nuclearRepulsion (geo (1 - d))) * ψ x ^ 2 =
      (1 / cT d * (∑ i, ∑ j ∈ Finset.Iio i, 1 / ‖x i - x j‖) + -(6 / cT d) * (∑ i, 1 / ‖x i - ax (cZ d 0)‖) +
      -(7 / cT d) * (∑ i, 1 / ‖x i - ax (cZ d 1)‖) + 0 * (∑ i, 1 / ‖x i - ax (cZ d 2)‖) +
      -(1 / cT d) * (∑ i, 1 / ‖x i - ax (cOld d)‖) + uNuc (1 - d)) * ψ x ^ 2 := fun x => by
    --> x : Config 14
    --> ⊢ ((coulomb (geo (1 - d)) fun i => ax (cShift d) - cT d • x i) + nuclearRepulsion (geo (1 - d))) * ψ x ^ 2 = (1 / cT d * ∑ i, ∑ j < i, 1 / ‖x i - x j‖ + -(6 / cT d) * ∑ i, 1 / ‖x i - ax (cZ d 0)‖ + -(7 / cT d) * ∑ i, 1 / ‖x i - ax (cZ d 1)‖ + 0 * ∑ i, 1 / ‖x i - ax (cZ d 2)‖ + -(1 / cT d) * ∑ i, 1 / ‖x i - ax (cOld d)‖ + uNuc (1 - d)) * ψ x ^ 2
    rw [coulomb_map hd, uNuc_eq (by omega)]
    --> ⊢ (1 / cT d * (∑ i, ∑ j < i, 1 / ‖x i - x j‖ - ∑ i, (6 / ‖x i - ax (cZ d 0)‖ + 7 / ‖x i - ax (cZ d 1)‖ + 1 / ‖x i - ax (cOld d)‖)) + uNuc (1 - d)) * ψ x ^ 2 = …
    congr 1
    --> ⊢ … + uNuc (1 - d) = … + uNuc (1 - d)
    simp only [Finset.sum_add_distrib, div_eq_mul_one_div (6 : ℝ) ‖_‖, div_eq_mul_one_div (7 : ℝ) ‖_‖, ← Finset.mul_sum]
    --> ⊢ 1 / cT d * (∑ i, ∑ j < i, 1 / ‖x i - x j‖ - (6 * ∑ i, 1 / ‖x i - ax (cZ d 0)‖ + 7 * ∑ i, 1 / ‖x i - ax (cZ d 1)‖ + ∑ x_1, 1 / ‖x x_1 - ax (cOld d)‖)) + uNuc (1 - d) = … + -(1 / cT d) * ∑ x_1, 1 / ‖x x_1 - ax (cOld d)‖ + uNuc (1 - d)
    ring
  have C' : ∀ x : Config 14, (molecule 14 7 (geo d)).potential x * ψ x ^ 2 =
      (1 * (∑ i, ∑ j ∈ Finset.Iio i, 1 / ‖x i - x j‖) + -6 * (∑ i, 1 / ‖x i - ax (cZ d 0)‖) +
      -7 * (∑ i, 1 / ‖x i - ax (cZ d 1)‖) + -1 * (∑ i, 1 / ‖x i - ax (cZ d 2)‖) +
      0 * (∑ i, 1 / ‖x i - ax (cOld d)‖) + uNuc d) * ψ x ^ 2 := fun x => by
    --> x : Config 14
    --> ⊢ … = (1 * ∑ i, ∑ j < i, 1 / ‖x i - x j‖ + -6 * ∑ i, 1 / ‖x i - ax (cZ d 0)‖ + -7 * ∑ i, 1 / ‖x i - ax (cZ d 1)‖ + -1 * ∑ i, 1 / ‖x i - ax (cZ d 2)‖ + 0 * ∑ i, 1 / ‖x i - ax (cOld d)‖ + uNuc d) * ψ x ^ 2
    have : (molecule 14 7 (geo d)).potential x = coulomb (geo d) x + nuclearRepulsion (geo d) := rfl
    rw [this, coulomb_own hd, uNuc_eq hd]
    --> ⊢ (∑ i, ∑ j < i, 1 / ‖x i - x j‖ - ∑ i, (6 / ‖x i - ax (cZ d 0)‖ + 7 / ‖x i - ax (cZ d 1)‖ + 1 / ‖x i - ax (cZ d 2)‖) + uNuc d) * ψ x ^ 2 = …
    congr 1
    --> ⊢ … + uNuc d = … + uNuc d
    simp only [Finset.sum_add_distrib, div_eq_mul_one_div (6 : ℝ) ‖_‖, div_eq_mul_one_div (7 : ℝ) ‖_‖, ← Finset.mul_sum]
    --> ⊢ ∑ i, ∑ j < i, 1 / ‖x i - x j‖ - (6 * ∑ i, 1 / ‖x i - ax (cZ d 0)‖ + 7 * ∑ i, 1 / ‖x i - ax (cZ d 1)‖ + ∑ x_1, 1 / ‖x x_1 - ax (cZ d 2)‖) + uNuc d = … + -1 * ∑ x_1, 1 / ‖x x_1 - ax (cZ d 2)‖ + 0 * ∑ i, 1 / ‖x i - ax (cOld d)‖ + uNuc d
    ring
  simp only [A', ex] at A
  simp only [B', ex] at B
  simp only [C', ex]
  --> ⊢ … ≤ … + ((((((1 * ∫ (x : Fin 14 → Space), (∑ i, ∑ j < i, 1 / ‖x i - x j‖) * ψ x ^ 2) + -6 * ∫ (x : Fin 14 → Space), (∑ i, 1 / ‖x i - ax (cZ d 0)‖) * ψ x ^ 2) + -7 * ∫ (x : Fin 14 → Space), (∑ i, 1 / ‖x i - ax (cZ d 1)‖) * ψ x ^ 2) + -1 * ∫ (x : Fin 14 → Space), (∑ i, 1 / ‖x i - ax (cZ d 2)‖) * ψ x ^ 2) + 0 * ∫ (x : Fin 14 → Space), (∑ i, 1 / ‖x i - ax (cOld d)‖) * ψ x ^ 2) + uNuc d * ∫ (x : Fin 14 → Space), ψ x ^ 2)
  have c0 : cTau d * cKappa d = 1 - cEta d * cT d := by rw [cKappa]; /-> ⊢ cTau d * ((1 - cEta d * cT d) / cTau d) = 1 - cEta d * cT d -/ field_simp
  have c1 : cTau d * cCharge d 0 = 6 * (1 - cEta d * cT d) := by rw [← c0]; simp [cCharge]; /-> ⊢ cTau d * (6 * cKappa d) = 6 * (cTau d * cKappa d) -/ ring
  have c2 : cTau d * cCharge d 1 = 7 * (1 - cEta d * cT d) := by rw [← c0]; simp [cCharge]; /-> ⊢ cTau d * (7 * cKappa d) = 7 * (cTau d * cKappa d) -/ ring
  have c3 : cTau d * cCharge d 2 = 1 := by simp [cCharge]; /-> ⊢ cTau d * (cTau d)⁻¹ = 1 -/ field_simp
  have c4 : cTau d * cAnti d = cEta d * cT d := by rw [cAnti]; /-> ⊢ cTau d * (cEta d * cT d / cTau d) = cEta d * cT d -/ field_simp
  have c5 : cTau d = 1 - cEta d := rfl
  generalize (∫ x, (∑ i, ∑ j ∈ Finset.Iio i, 1 / ‖x i - x j‖) * ψ x ^ 2) = I0 at *
  --> I0 : ℝ
  --> ex : ∀ (a b c e f k : ℝ), … = ((((a * I0 + …) + …) + …) + …) + k * ∫ (x : Fin 14 → Space), ψ x ^ 2
  --> A : … ≤ cTau d * (… + (((((cKappa d * I0 + -cCharge d 0 * ∫ (x : Fin 14 → Space), (∑ i, 1 / ‖x i - ax (cZ d 0)‖) * ψ x ^ 2) + -cCharge d 1 * ∫ (x : Fin 14 → Space), (∑ i, 1 / ‖x i - ax (cZ d 1)‖) * ψ x ^ 2) + -cCharge d 2 * ∫ (x : Fin 14 → Space), (∑ i, 1 / ‖x i - ax (cZ d 2)‖) * ψ x ^ 2) + cAnti d * ∫ (x : Fin 14 → Space), (∑ i, 1 / ‖x i - ax (cOld d)‖) * ψ x ^ 2) + 0 * ∫ (x : Fin 14 → Space), ψ x ^ 2))
  --> B : … ≤ cEta d * cT d ^ 2 * (… + (((((1 / cT d * I0 + -(6 / cT d) * ∫ (x : Fin 14 → Space), (∑ i, 1 / ‖x i - ax (cZ d 0)‖) * ψ x ^ 2) + -(7 / cT d) * ∫ (x : Fin 14 → Space), (∑ i, 1 / ‖x i - ax (cZ d 1)‖) * ψ x ^ 2) + 0 * ∫ (x : Fin 14 → Space), (∑ i, 1 / ‖x i - ax (cZ d 2)‖) * ψ x ^ 2) + -(1 / cT d) * ∫ (x : Fin 14 → Space), (∑ i, 1 / ‖x i - ax (cOld d)‖) * ψ x ^ 2) + uNuc (1 - d) * ∫ (x : Fin 14 → Space), ψ x ^ 2))
  --> ⊢ … ≤ … + (((((1 * I0 + …) + …) + …) + …) + …)
  generalize (∫ x, (∑ i, 1 / ‖x i - ax (cZ d 0)‖) * ψ x ^ 2) = I1 at *
  --> I1 : ℝ
  --> ex : ∀ (a b c e f k : ℝ), … = (((a * I0 + b * I1 + …) + …) + …) + k * ∫ (x : Fin 14 → Space), ψ x ^ 2
  --> A : … ≤ cTau d * (… + ((((cKappa d * I0 + -cCharge d 0 * I1 + …) + …) + …) + 0 * ∫ (x : Fin 14 → Space), ψ x ^ 2))
  --> B : … ≤ cEta d * cT d ^ 2 * (… + ((((1 / cT d * I0 + -(6 / cT d) * I1 + …) + …) + …) + …))
  --> ⊢ … ≤ … + ((((1 * I0 + -6 * I1 + …) + …) + …) + …)
  generalize (∫ x, (∑ i, 1 / ‖x i - ax (cZ d 1)‖) * ψ x ^ 2) = I2 at *
  --> I2 : ℝ
  --> ex : ∀ (a b c e f k : ℝ), … = ((a * I0 + b * I1 + c * I2 + …) + …) + k * ∫ (x : Fin 14 → Space), ψ x ^ 2
  --> A : … ≤ cTau d * (… + (((cKappa d * I0 + -cCharge d 0 * I1 + -cCharge d 1 * I2 + …) + …) + 0 * ∫ (x : Fin 14 → Space), ψ x ^ 2))
  --> B : … ≤ cEta d * cT d ^ 2 * (… + (((1 / cT d * I0 + -(6 / cT d) * I1 + -(7 / cT d) * I2 + …) + …) + …))
  --> ⊢ … ≤ … + (((1 * I0 + -6 * I1 + -7 * I2 + …) + …) + …)
  generalize (∫ x, (∑ i, 1 / ‖x i - ax (cZ d 2)‖) * ψ x ^ 2) = I3 at *
  --> I3 : ℝ
  --> ex : ∀ (a b c e f k : ℝ), … = (a * I0 + b * I1 + c * I2 + e * I3 + …) + k * ∫ (x : Fin 14 → Space), ψ x ^ 2
  --> A : … ≤ cTau d * (… + ((… + -cCharge d 2 * I3 + …) + 0 * ∫ (x : Fin 14 → Space), ψ x ^ 2))
  --> B : … ≤ cEta d * cT d ^ 2 * (… + ((… + 0 * I3 + …) + …))
  --> ⊢ … ≤ … + ((1 * I0 + -6 * I1 + -7 * I2 + -1 * I3 + …) + …)
  generalize (∫ x, (∑ i, 1 / ‖x i - ax (cOld d)‖) * ψ x ^ 2) = I4 at *
  --> I4 : ℝ
  --> ex : ∀ (a b c e f k : ℝ), … = a * I0 + b * I1 + c * I2 + e * I3 + f * I4 + k * ∫ (x : Fin 14 → Space), ψ x ^ 2
  --> A : … ≤ cTau d * (… + (… + cAnti d * I4 + 0 * ∫ (x : Fin 14 → Space), ψ x ^ 2))
  --> B : … ≤ cEta d * cT d ^ 2 * (… + (… + -(1 / cT d) * I4 + …))  ⊢ … ≤ … + (… + 0 * I4 + …)
  generalize (∫ x, ψ x ^ 2) = n at *
  --> n : ℝ;  ex : ∀ (a b c e f k : ℝ), … = … + k * n;  A : cTau d * (M * n) ≤ cTau d * (… + (… + 0 * n))
  --> B : cEta d * cT d ^ 2 * (… * n) ≤ cEta d * cT d ^ 2 * (… + (… + uNuc (1 - d) * n))
  --> ⊢ … * n ≤ … + (… + uNuc d * n)
  generalize (∑ i, ∫ x, gradSqOf i ψ x) = K at *
  --> K : ℝ;  A : cTau d * (M * n) ≤ cTau d * (K / 2 + …)
  --> B : … ≤ cEta d * cT d ^ 2 * ((1 / cT d) ^ 2 * (K / 2) + …)
  --> ⊢ (cTau d * M + cEta d * cT d ^ 2 * (molecule 14 7 (geo (1 - d))).groundEnergy + uNuc d - cEta d * cT d ^ 2 * uNuc (1 - d)) * n ≤ K / 2 + (1 * I0 + -6 * I1 + -7 * I2 + -1 * I3 + 0 * I4 + uNuc d * n)
  have A2 : cTau d * (M * n) ≤ cTau d * (K / 2) + ((cTau d * cKappa d) * I0 - (cTau d * cCharge d 0) * I1 -
    (cTau d * cCharge d 1) * I2 - (cTau d * cCharge d 2) * I3 + (cTau d * cAnti d) * I4) := by linarith
  rw [c0, c1, c2, c3, c4] at A2
  --> A2 : cTau d * (M * n) ≤ cTau d * (K / 2) + ((1 - cEta d * cT d) * I0 - 6 * (1 - cEta d * cT d) * I1 - 7 * (1 - cEta d * cT d) * I2 - 1 * I3 + cEta d * cT d * I4)
  have B2 : cEta d * cT d ^ 2 * ((molecule 14 7 (geo (1 - d))).groundEnergy * n) ≤ cEta d * (K / 2) +
    cEta d * cT d * (I0 - 6 * I1 - 7 * I2 - I4) + cEta d * cT d ^ 2 * uNuc (1 - d) * n := by
    refine B.trans_eq ?_
    --> ⊢ cEta d * cT d ^ 2 * ((1 / cT d) ^ 2 * (K / 2) + (1 / cT d * I0 + -(6 / cT d) * I1 + -(7 / cT d) * I2 + 0 * I3 + -(1 / cT d) * I4 + uNuc (1 - d) * n)) = …
    field_simp
    --> ⊢ K + cT d * 2 * (I0 + -(6 * I1) + -(7 * I2) + cT d * 0 * I3 + -I4 + cT d * uNuc (1 - d) * n) = K + cT d * 2 * (I0 - 6 * I1 - 7 * I2 - I4) + cT d ^ 2 * 2 * uNuc (1 - d) * n
    ring
  rw [c5] at A2 ⊢
  --> A2 : (1 - cEta d) * (M * n) ≤ (1 - cEta d) * (K / 2) + …
  --> ⊢ ((1 - cEta d) * M + … + uNuc d - cEta d * cT d ^ 2 * uNuc (1 - d)) * n ≤ …
  linarith
end LB
end

-- Module Main
def Main.Facts : Prop :=
  (∀ «d» : ℕ, «d» < (2 : ℕ) → (((Numerics.«mBound» «d»)) > (if («d» = (0 : ℕ)) then (-(10.9149 : ℝ)) else (-(10.231 : ℝ))))) ∧
  True
theorem Facts.Cell (h : _root_.Facts) : Cell.Facts :=
  ⟨h.1, h.2.1, h.2.2.1, h.2.2.2.1, h.2.2.2.2.1, trivial⟩
theorem Facts.Upper (h : _root_.Facts) : Upper.Facts :=
  ⟨h.2.2.2.2.2.1, h.2.2.2.2.2.2.1, h.2.2.2.2.2.2.2.1, h.2.2.2.2.2.2.2.2.1, trivial⟩
theorem Facts.Main (h : _root_.Facts) : Main.Facts :=
  ⟨h.2.2.2.2.2.2.2.2.2.1, trivial⟩
section
open QM Real Numerics
namespace LB

theorem geoA : geometryA = geo 0 := by
  simp [geometryA, geo, uZ, uR, ax]

theorem geoB : geometryB = geo 1 := by
  simp [geometryB, geo, uZ, uR, ax]

theorem bound (hC : Cell.Facts) (hU : Upper.Facts) {d : ℕ} (hd : d < 2) :
    mBound d < (molecule 14 7 (geo d)).groundEnergy - (molecule 14 7 (geo (1 - d))).groundEnergy := by
  obtain ⟨f1, f2, f3, f4, f5, -⟩ := hC
  --> f1 : ∀ d < 2, 0 < cEta d ∧ 0 < cTau d ∧ 0 < cKappa d ∧ 0 < cAnti d ∧ 0 < cOmega d ∧ 0 < 1 - cEta d * cT d ^ 2 ∧ outW d < 1 ∧ cE d ≤ outAll d
  --> f2 : ∀ d < 2, ∀ i < 3, 0 < cA d i ∧ 0 < cB d i ∧ 0 < cCharge d i ∧ |cZ d i| ≤ 8
  --> f3 : ∀ d < 2, ∀ j < cM, 0 < cG d j ∧ |cP d j| ≤ 8;  f4 : ∀ d < 2, ∀ k < cK, 0 < cV d k ∧ |cR d k| ≤ 8
  --> f5 : ∀ d < 2, ∀ j < 128, ∀ i < 64, passes 14 d (↑i / 2) (↑j / 2 - 32) (1 / 2) = 1
  obtain ⟨u1, u2, u3, u4, -⟩ := hU
  --> u1 : ∀ d < 2, ∀ p < uM, 0 < uA d p;  u2 : ∀ d < 2, ∀ i < 7, 0 < uW d i i;  u3 : uEnergy 0 < uE 0
  --> u4 : uEnergy 1 < uE 1
  obtain ⟨e0, t0, k0, a0, o0, s0, w0, z0⟩ := f1 d hd
  --> e0 : 0 < cEta d;  t0 : 0 < cTau d;  k0 : 0 < cKappa d;  a0 : 0 < cAnti d;  o0 : 0 < cOmega d
  --> s0 : 0 < 1 - cEta d * cT d ^ 2;  w0 : outW d < 1;  z0 : cE d ≤ outAll d
  have g : Good d := ⟨fun i hi => (f2 d hd i hi).1, fun i hi => (f2 d hd i hi).2.1, fun j hj => (f3 d hd j hj).1,
    fun i hi => (f2 d hd i hi).2.2.1, a0.le, k0.le, o0, fun k hk => (f4 d hd k hk).1⟩
  have h1 := compare hd g t0 e0 fun ψ hψ hP => many g
    (fun u hu => one_cell g _ (f5 d hd) (fun i hi => (f2 d hd i hi).2.2.2) (fun j hj => (f3 d hd j hj).2)
      (fun k hk => (f4 d hd k hk).2) w0 z0 hu) hψ hP
  --> h1 : cTau d * (14 * cE d - 2 * ∑ i ∈ Finset.range 3, tr d i - cKappa d * charges d / 2) + cEta d * cT d ^ 2 * (molecule 14 7 (geo (1 - d))).groundEnergy + uNuc d - cEta d * cT d ^ 2 * uNuc (1 - d) ≤ (molecule 14 7 (geo d)).groundEnergy
  have hd' : 1 - d < 2 := by omega
  have h2 : (molecule 14 7 (geo (1 - d))).groundEnergy < uE (1 - d) :=
    upper (fun p hp => u1 _ hd' p hp) (fun i hi => u2 _ hd' i hi) (by interval_cases d <;> assumption) (uNuc_eq hd')
  have c : charges d = mCharges d := by
    unfold charges mCharges
    --> ⊢ ∑ k ∈ Finset.range cK, ∑ l ∈ Finset.range cK, cQ d k * softCoulomb (1 / √(cV d k + cV d l)) ‖ax (cR d k) - ax (cR d l)‖ * cQ d l = ∑ k ∈ Finset.range cK, ∑ l ∈ Finset.range cK, cQ d k * soft (1 / √(cV d k + cV d l)) ((cR d k - cR d l) ^ 2) * cQ d l
    refine Finset.sum_congr rfl fun k _ => Finset.sum_congr rfl fun l _ => ?_
    --> k : ℕ;  x✝¹ : k ∈ Finset.range cK;  l : ℕ;  x✝ : l ∈ Finset.range cK
    --> ⊢ cQ d k * softCoulomb (1 / √(cV d k + cV d l)) ‖ax (cR d k) - ax (cR d l)‖ * cQ d l = cQ d k * soft (1 / √(cV d k + cV d l)) ((cR d k - cR d l) ^ 2) * cQ d l
    rw [softCoulomb_eq_boys, sq_ax, soft_eq _ (sq_nonneg _)]
    --> ⊢ cQ d k * (2 * (1 / √(cV d k + cV d l)) / √π * boys 0 ((1 / √(cV d k + cV d l)) ^ 2 * ((ax (cR d k)).ofLp 0 ^ 2 + (ax (cR d k)).ofLp 1 ^ 2 + ((ax (cR d k)).ofLp 2 - cR d l) ^ 2))) * cQ d l = cQ d k * (2 * (1 / √(cV d k + cV d l)) / √π * boys 0 ((1 / √(cV d k + cV d l)) ^ 2 * (cR d k - cR d l) ^ 2)) * cQ d l
    simp [ax]
  have r : mRest d = 14 * cE d - 2 * (∑ i ∈ Finset.range 3, tr d i) - cKappa d * charges d / 2 := by
    rw [c]; /-> ⊢ mRest d = 14 * cE d - 2 * ∑ i ∈ Finset.range 3, tr d i - cKappa d * mCharges d / 2 -/ rfl
  rw [← r] at h1
  --> h1 : cTau d * mRest d + … + uNuc d - cEta d * cT d ^ 2 * uNuc (1 - d) ≤ …
  have h3 := mul_lt_mul_of_pos_left h2 s0
  --> h3 : (1 - cEta d * cT d ^ 2) * (molecule 14 7 (geo (1 - d))).groundEnergy < (1 - cEta d * cT d ^ 2) * uE (1 - d)
  unfold mBound
  --> ⊢ cTau d * mRest d + uNuc d - cEta d * cT d ^ 2 * uNuc (1 - d) - (1 - cEta d * cT d ^ 2) * uE (1 - d) < …
  linarith
end LB

theorem main : Facts → Claim (-10.9149) ∧ ¬Claim (10.231) :=
  fun h => by
    --> ⊢ Claim (-10.9149) ∧ ¬Claim 10.231
    have h0 := LB.bound h.Cell h.Upper (d := 0) (by norm_num)
    --> h0 : mBound 0 < (molecule 14 7 (LB.geo 0)).groundEnergy - (molecule 14 7 (LB.geo (1 - 0))).groundEnergy
    have h1 := LB.bound h.Cell h.Upper (d := 1) (by norm_num)
    --> h1 : mBound 1 < (molecule 14 7 (LB.geo 1)).groundEnergy - (molecule 14 7 (LB.geo (1 - 1))).groundEnergy
    have m0 := h.Main.1 0 (by norm_num)
    --> m0 : mBound 0 > if 0 = 0 then -10.9149 else -10.231
    have m1 := h.Main.1 1 (by norm_num)
    --> m1 : mBound 1 > if 1 = 0 then -10.9149 else -10.231
    rw [if_pos rfl] at m0
    --> m0 : mBound 0 > -10.9149
    rw [if_neg one_ne_zero] at m1
    --> m1 : mBound 1 > -10.231
    unfold Claim quantity
    --> ⊢ -10.9149 ≤ (molecule 14 7 geometryA).groundEnergy - (molecule 14 7 geometryB).groundEnergy ∧ ¬10.231 ≤ (molecule 14 7 geometryA).groundEnergy - (molecule 14 7 geometryB).groundEnergy
    rw [LB.geoA, LB.geoB]
    --> ⊢ -10.9149 ≤ (molecule 14 7 (LB.geo 0)).groundEnergy - (molecule 14 7 (LB.geo 1)).groundEnergy ∧ ¬10.231 ≤ (molecule 14 7 (LB.geo 0)).groundEnergy - (molecule 14 7 (LB.geo 1)).groundEnergy
    simp only [Nat.sub_zero, Nat.sub_self] at h0 h1
    --> h0 : mBound 0 < (molecule 14 7 (LB.geo 0)).groundEnergy - (molecule 14 7 (LB.geo 1)).groundEnergy
    --> h1 : mBound 1 < (molecule 14 7 (LB.geo 1)).groundEnergy - (molecule 14 7 (LB.geo 0)).groundEnergy
    constructor
    --> ⊢ -10.9149 ≤ (molecule 14 7 (LB.geo 0)).groundEnergy - (molecule 14 7 (LB.geo 1)).groundEnergy
    · linarith
    --> ⊢ ¬10.231 ≤ (molecule 14 7 (LB.geo 0)).groundEnergy - (molecule 14 7 (LB.geo 1)).groundEnergy
    · linarith
end
```
